# BeLi₃BH⁺: spin 4: bounds proved in Lean

## Problem

I want rigorous lower and upper bounds on the lowest energy, in hartree, of the cluster BeLi₃BH⁺, among states with a total spin of at least 4. The Hamiltonian is the nonrelativistic Coulomb one, with fixed point nuclei, and the energy includes their repulsion. The Lean file below gives their positions in bohr.

## Result

The exact value is between -63.3377 and -61.5892. The bounds differ by 2.8% of the size of the lower one.

## The claim in Lean 4

```lean
import Mathlib

open MeasureTheory

abbrev Space := EuclideanSpace ℝ (Fin 3)

/-- `N` quantum particles: their masses, their potential energy, and a condition on their wave function. -/
structure Particles (N : ℕ) where
  mass : Fin N → ℝ
  potential : (Fin N → Space) → ℝ
  Allowed : ((Fin N → Space) → ℝ) → Prop

def Particles.IsState {N : ℕ} (S : Particles N) (ψ : (Fin N → Space) → ℝ) : Prop :=
  ContDiff ℝ (⊤ : ℕ∞) ψ ∧ HasCompactSupport ψ ∧ S.Allowed ψ ∧ ∫ x, ψ x ^ 2 = 1

noncomputable def kinetic {N : ℕ} (mass : Fin N → ℝ) (ψ : (Fin N → Space) → ℝ)
    (x : Fin N → Space) : ℝ :=
  ∑ i, ∑ k, fderiv ℝ ψ x (Pi.single i (EuclideanSpace.single k 1)) ^ 2 / (2 * mass i)

noncomputable def Particles.energy {N : ℕ} (S : Particles N) (ψ : (Fin N → Space) → ℝ) : ℝ :=
  ∫ x, (kinetic S.mass ψ x + S.potential x * ψ x ^ 2)

noncomputable def Particles.groundEnergy {N : ℕ} (S : Particles N) : ℝ :=
  sInf (S.energy '' {ψ | S.IsState ψ})

/-- The Pauli principle for electrons, of which the first `up` have spin up and the rest spin down. -/
def Pauli {N : ℕ} (up : ℕ) (ψ : (Fin N → Space) → ℝ) : Prop :=
  ∀ i j : Fin N, i ≠ j → (i.val < up ↔ j.val < up) → ∀ x, ψ (x ∘ Equiv.swap i j) = -ψ x

/-- The Coulomb energy of electrons at `x`, among nuclei given as (charge, position). -/
noncomputable def coulomb {N : ℕ} (nuclei : List (ℝ × Space)) (x : Fin N → Space) : ℝ :=
  ∑ i, ((∑ j ∈ Finset.Iio i, 1 / ‖x i - x j‖) - (nuclei.map fun n => n.1 / ‖x i - n.2‖).sum)

/-- The Coulomb repulsion of the nuclei, with each pair counted once. -/
noncomputable def nuclearRepulsion : List (ℝ × Space) → ℝ
  | [] => 0
  | n :: rest => (rest.map fun m => n.1 * m.1 / ‖n.2 - m.2‖).sum + nuclearRepulsion rest

/-- `N` electrons, `up` of them with spin up, among fixed nuclei. -/
noncomputable def molecule (N up : ℕ) (nuclei : List (ℝ × Space)) : Particles N where
  mass _ := 1
  potential x := coulomb nuclei x + nuclearRepulsion nuclei
  Allowed := Pauli up

/-- The same particles, with a further condition on their wave function. -/
def Particles.restrict {N : ℕ} (S : Particles N) (P : ((Fin N → Space) → ℝ) → Prop) : Particles N :=
  { S with Allowed := fun ψ => S.Allowed ψ ∧ P ψ }

/-- The same particles, with `V` added to their potential energy. -/
def Particles.perturb {N : ℕ} (S : Particles N) (V : (Fin N → Space) → ℝ) : Particles N :=
  { S with potential := fun x => S.potential x + V x }

/-- The energy levels, by the min-max principle. They are counted from 0, with multiplicity. -/
noncomputable def Particles.level {N : ℕ} (S : Particles N) (k : ℕ) : ℝ :=
  sInf {E | ∃ ψ : Fin (k + 1) → (Fin N → Space) → ℝ, ∀ c : Fin (k + 1) → ℝ, ∑ a, c a ^ 2 = 1 →
    S.IsState (∑ a, c a • ψ a) ∧ S.energy (∑ a, c a • ψ a) ≤ E}

noncomputable def mean {N : ℕ} (f ψ : (Fin N → Space) → ℝ) : ℝ :=
  ∫ x, f x * ψ x ^ 2

/-- The value of `A` in the ground state, or its least value if there are several: the lower limit of
`A ψ` as the energy of `ψ` tends to the lowest. -/
noncomputable def Particles.groundValue {N : ℕ} (S : Particles N) (A : ((Fin N → Space) → ℝ) → ℝ) : ℝ :=
  sSup {a | ∃ ε > 0, ∀ ψ, S.IsState ψ → S.energy ψ ≤ S.groundEnergy + ε → a ≤ A ψ}

noncomputable def nuclei : List (ℝ × Space) :=
  [(5, !₂[-0.536, -0.195, -0.003]), (4, !₂[2.306, 1.444, -0.012]), (3, !₂[-0.911, 0.995, -3.878]),
   (3, !₂[-0.913, 1.064, 3.84]), (3, !₂[0.429, -4.078, 0.053]), (1, !₂[-2.357, 1.256, 0.02])]

noncomputable def quantity : ℝ :=
  (molecule 18 13 nuclei).groundEnergy

def Claim (bound : ℝ) : Prop :=
  bound ≤ quantity
```

## Numerical facts

These assertions were checked in ball arithmetic. The proof assumes them, as the proposition `Facts` about exact real numbers, with their definitions in the namespace `Numerics`. A body of `...` stands for an array in the certificate.

```python
# Left out here: 94 repetitive lines, which define qm_gauss_derivative, qm_gauss_coefficient, qm_boys_down, qm_hermite_coulomb, qm_expansion, qm_product, qm_overlap, qm_slopes, qm_triple, qm_cell, qm_below_gaussian, qm_below_shell and more.

def bls(i: Nat) -> Real: ...
def blc(i: Nat) -> Real: ...
def bx(i: Nat, k: Nat) -> Real: ...
def NB() -> Nat: ...

@table(6)
def nZ(a: Nat) -> Real:
    return real(5) if a == 0 else real(4) if a == 1 else real(1) if a == 5 else real(3)
def pick(k: Nat, x: Real, y: Real, z: Real) -> Real:
    return x if k == 0 else y if k == 1 else z
@table(6, 3)
def nX(a: Nat, k: Nat) -> Real:
    return (pick(k, -0.536, -0.195, -0.003) if a == 0 else pick(k, 2.306, 1.444, -0.012) if a == 1
        else pick(k, -0.911, 0.995, -3.878) if a == 2 else pick(k, -0.913, 1.064, 3.84) if a == 3
        else pick(k, 0.429, -4.078, 0.053) if a == 4 else pick(k, -2.357, 1.256, 0.02))
Enuc = sum(nZ(a) * nZ(b) / sqrt(sum((nX(a, k) - nX(b, k)) ** 2 for k in range(3))) for a in range(6) for b in range(a))

def dd(x: Real, y: Real, z: Real) -> Real:
    return x * x + y * y + z * z
def c15(u: Real) -> Real:
    return u * sqrt(u)
# A unit Gaussian cloud of squared width s, at squared distance d.
def cld(s: Real, d: Real) -> Real:
    return exp(-d / s) / c15(pi * s)
# Its mean of exp(-a r^2) and of 1 / r.
def gg(a: Real, s: Real, d: Real) -> Real:
    u = 1 + a * s
    return exp(-a * d / u) / c15(u)
def cb(s: Real, d: Real) -> Real:
    return erf(sqrt(d / s)) / sqrt(d) if 0.000001 < d else 2 / sqrt(pi * s) * boys(0, d / s)
@table(NB())
def bs(i: Nat) -> Real:
    return exp(bls(i))
@table(NB())
def bc(i: Nat) -> Real:
    return exp(blc(i))
def bd(i: Nat, j: Nat) -> Real:
    return dd(bx(i, 0) - bx(j, 0), bx(i, 1) - bx(j, 1), bx(i, 2) - bx(j, 2))
def NS() -> Nat: ...
@table(NS(), NS())
def pS(i: Nat, j: Nat) -> Real:
    return bc(i) * bc(j) * cld(bs(i) + bs(j), bd(i, j))
@table(NS(), NS())
def pw(i: Nat, j: Nat) -> Real:
    return bs(i) * bs(j) / (bs(i) + bs(j))
@table(NS(), NS(), 3)
def pX(i: Nat, j: Nat, k: Nat) -> Real:
    return (bs(j) * bx(i, k) + bs(i) * bx(j, k)) / (bs(i) + bs(j))
def pT(i: Nat, j: Nat) -> Real:
    return pS(i, j) * (3 - 2 * bd(i, j) / (bs(i) + bs(j))) / (bs(i) + bs(j))
def pdn(i: Nat, j: Nat, a: Nat) -> Real:
    return dd(pX(i, j, 0) - nX(a, 0), pX(i, j, 1) - nX(a, 1), pX(i, j, 2) - nX(a, 2))
def pdd(i: Nat, j: Nat, k: Nat, l: Nat) -> Real:
    return dd(pX(i, j, 0) - pX(k, l, 0), pX(i, j, 1) - pX(k, l, 1), pX(i, j, 2) - pX(k, l, 2))
def dl(i: Nat, j: Nat) -> Real:
    return real(1) if i == j else real(0)

# The trial state: a sum of determinants, in which each slot has orbitals of its own.
def uo() -> Nat: ...
def un() -> Nat: ...
def um() -> Nat: ...
def ud() -> Nat: ...
def uC(i: Nat, p: Nat) -> Real: ...
def uD(d: Nat, i: Nat) -> Nat: ...
def uc(d: Nat) -> Real: ...
def uslot(i: Nat) -> Nat: ...
@table(um(), um())
def uW(i: Nat, j: Nat) -> Real:
    return 0 if j < i else (sum(uC(j, p) * sum(pS(uo() + p, uo() + q) * uC(i, q) for q in range(un())) for p in range(un()))
        - sum(uW(k, j) * uW(k, i) / uW(k, k) for k in range(i)))
@table(um(), un())
def uU(i: Nat, p: Nat) -> Real:
    return (uC(i, p) - sum(uW(k, i) / sqrt(uW(k, k)) * uU(k, p) for k in range(i))) / sqrt(uW(i, i))
assert all(0 < uW(i, i) for i in range(um()))
assert all(uD(d, i) < um() and uslot(uD(d, i)) == i % 13 for d in range(ud()) for i in range(18))
def eri(i: Nat, j: Nat, k: Nat, l: Nat) -> Real:
    return pS(i, j) * pS(k, l) * cb(pw(i, j) + pw(k, l), pdd(i, j, k, l))
@table(un(), un())
def uh0(p: Nat, q: Nat) -> Real:
    i = uo() + p
    j = uo() + q
    return pT(i, j) - sum(nZ(a) * (pS(i, j) * cb(pw(i, j), pdn(i, j, a))) for a in range(6))
@table(um(), um())
def uh(i: Nat, j: Nat) -> Real:
    return sum(uU(i, p) * uh0(p, q) * uU(j, q) for p in range(un()) for q in range(un()))
def ux(p: Nat, q: Nat) -> Nat: ...
def ua(x: Nat) -> Nat: ...
def ub(x: Nat) -> Nat: ...
def up() -> Nat: ...
assert all((ua(ux(p, q)) == p and ub(ux(p, q)) == q) or (ua(ux(p, q)) == q and ub(ux(p, q)) == p) for p in range(un()) for q in range(un()))
@table(up(), up())
def ug0(x: Nat, y: Nat) -> Real:
    return eri(uo() + ua(x), uo() + ub(x), uo() + ua(y), uo() + ub(y)) if y <= x else 0
@table(up(), um(), un())
def ug1(x: Nat, l: Nat, r: Nat) -> Real:
    return sum(ug0(max(x, ux(r, s)), min(x, ux(r, s))) * uU(l, s) for s in range(un()))
@table(um(), um(), up())
def ug2(l: Nat, k: Nat, x: Nat) -> Real:
    return sum(ug1(x, l, r) * uU(k, r) for r in range(un()))
@table(um(), um(), um(), un())
def ug3(k: Nat, l: Nat, j: Nat, p: Nat) -> Real:
    return sum(ug2(l, k, ux(p, q)) * uU(j, q) for q in range(un()))
@table(um(), um(), um(), um())
def ug(k: Nat, l: Nat, j: Nat, i: Nat) -> Real:
    return sum(ug3(k, l, j, p) * uU(i, p) for p in range(un()))
def urest(d: Nat, e: Nat, i: Nat, j: Nat) -> Real:
    return prod(real(1) if k == i or k == j else dl(uD(d, k), uD(e, k)) for k in range(18))
def uS(d: Nat, e: Nat) -> Real:
    return prod(dl(uD(d, k), uD(e, k)) for k in range(18))
def uH(d: Nat, e: Nat) -> Real:
    return Enuc * uS(d, e) + sum(uh(uD(d, i), uD(e, i)) * urest(d, e, i, i) for i in range(18)) + sum(
        (ug(uD(d, j), uD(e, j), uD(e, i), uD(d, i)) - dl(i // 13, j // 13) * ug(uD(d, j), uD(e, i), uD(e, j), uD(d, i)))
        * urest(d, e, i, j) for i in range(18) for j in range(18)) / 2
EU = -61.5892
assert show(sum(uc(d) * uH(d, e) * uc(e) for d in range(ud()) for e in range(ud()))) < EU * sum(uc(d) * uS(d, e) * uc(e) for d in range(ud()) for e in range(ud()))

# An upper bound on the resolvent of the kinetic energy.
def kap() -> Real: ...
def yn() -> Nat: ...
def yc(t: Nat) -> Real: ...
def ya(t: Nat) -> Real: ...
def ym() -> Nat: ...
def yg(i: Nat) -> Real: ...
def bg(c: Real, a: Real, n: Nat, r: Real, R: Real, k: Nat) -> Real:
    return (c if k == 0 else 0) if a == 0 else qm_below_gaussian(c, a, n, r, R, k)
def yP(r: Real, R: Real, k: Nat) -> Real:
    return qm_below_power(-1, 2, 8, r, R, k) + sum(bg(yc(t) * exp(abs(ya(t)) * kap()), abs(ya(t)), 8, r, R, k) for t in range(yn()))
assert 0 < ym() and 0 < yg(0) and yg(0) ** 2 <= kap() and yg(ym()) == 0
assert all(0 <= yP(yg(i), yg(i + 1), 0) + sum(min(0, yP(yg(i), yg(i + 1), k + 1)) for k in range(8)) for i in range(ym()))
def pY(i: Nat, j: Nat) -> Real:
    d = bd(i, j)
    s = bs(i) + bs(j)
    return bc(i) * bc(j) * sum(yc(t) * cld(s + 2 * abs(ya(t)), d) for t in range(yn()))

# Radial inequalities. Index 6 is the pair potential, and the others are the screened nuclei.
def ln() -> Nat: ...
def lc(t: Nat) -> Real: ...
def la(t: Nat) -> Real: ...
def mn(A: Nat) -> Nat: ...
def mg(A: Nat, i: Nat) -> Real: ...
def wc(t: Nat) -> Real: ...
def wa(t: Nat) -> Real: ...
def ws(j: Nat) -> Real: ...
def wq(A: Nat, j: Nat) -> Real: ...
def wd(A: Nat) -> Real: ...
def onn(A: Nat) -> Nat: ...
def oc(A: Nat, t: Nat) -> Real: ...
def oa(A: Nat, t: Nat) -> Real: ...
def rZ(A: Nat) -> Real:
    return nZ(A) if A < 6 else 1
@table(7, 36)
def sc(A: Nat, x: Nat) -> Real:
    return wq(A, x // 9) * abs(wc(x % 9)) / c15(1 + exp(wa(x % 9)) * abs(ws(x // 9)))
@table(36)
def sa(x: Nat) -> Real:
    return exp(wa(x % 9)) / (1 + exp(wa(x % 9)) * abs(ws(x // 9)))
# The potential A, from below, times the Gaussian c exp(-a r^2).
def rP(A: Nat, c: Real, a: Real, r: Real, R: Real, k: Nat) -> Real:
    return (sum(bg(c * (rZ(A) * lc(t)), a + abs(la(t)), 8, r, R, k) for t in range(ln()))
        + sum(bg(c * -sc(A, x), a + abs(sa(x)), 8, r, R, k) for x in range(36))
        + bg(c * (wd(A) - rZ(A) * 0.000000001), a, 8, r, R, k))
def rQ(A: Nat, r: Real, R: Real, k: Nat) -> Real:
    return sum(rP(A, oc(A, t), abs(oa(A, t)), r, R, k) for t in range(onn(A)))
def lP(r: Real, R: Real, k: Nat) -> Real:
    return qm_below_poles(0, 1, 8, r, R, k) + sum(bg(-lc(t), abs(la(t)), 8, r, R, k) for t in range(ln()))
def hn() -> Nat: ...
def hc(t: Nat) -> Real: ...
def ha(t: Nat) -> Real: ...
def he() -> Real: ...
def hb() -> Real: ...
def hP(r: Real, R: Real, k: Nat) -> Real:
    return qm_below_poles(he(), -1, 8, r, R, k) + sum(bg(hc(t), abs(ha(t)), 8, r, R, k) for t in range(hn()))
assert 0 < he() and all(0 < mn(A) and mg(A, 0) == 0 and mg(A, mn(A)) == 0 for A in range(8))
assert all(-0.000000001 <= lP(mg(7, i), mg(7, i + 1), 0) + sum(min(0, lP(mg(7, i), mg(7, i + 1), k + 1)) for k in range(8)) for i in range(mn(7)))
assert all(-hb() <= hP(mg(7, i), mg(7, i + 1), 0) + sum(min(0, hP(mg(7, i), mg(7, i + 1), k + 1)) for k in range(8)) for i in range(mn(7)))
assert all(0 <= rP(A, 1, 0, mg(A, i), mg(A, i + 1), 0) + sum(min(0, rP(A, 1, 0, mg(A, i), mg(A, i + 1), k + 1)) for k in range(8)) for A in range(7) for i in range(mn(A)))
assert all(1 <= rQ(A, mg(A, i), mg(A, i + 1), 0) + sum(min(0, rQ(A, mg(A, i), mg(A, i + 1), k + 1)) for k in range(8)) for A in range(7) for i in range(mn(A)))
assert ws(0) == 0 and all(wq(6, j) == dl(j, 0) for j in range(4))
def wK(s: Real, d: Real) -> Real:
    return sum(abs(wc(t)) * gg(exp(wa(t)), s, d) for t in range(9))
Eons = (Enuc - 153 * wd(6) - 9 * wK(0, 0) - sum(wq(A, j) * wK(abs(ws(j)) + abs(ws(l)),
    dd(nX(A, 0) - nX(C, 0), nX(A, 1) - nX(C, 1), nX(A, 2) - nX(C, 2))) * wq(C, l)
    for A in range(6) for j in range(4) for C in range(6) for l in range(4)) / 2)

# A crude bound on the screened attraction, by Gaussian Poincare inequalities.
def cN() -> Nat: ...
def eta() -> Real: ...
def et2() -> Real: ...
def cth() -> Real: ...
def c2() -> Real: ...
def eu() -> Real: ...
def cal(k: Nat, m: Nat) -> Real: ...
kk = sum(wd(A) for A in range(6)) - eu() - kap()
zw = hn() + 36
zn = cN() + 6 * zw
@table(2, zn)
def zc(t: Nat, j: Nat) -> Real:
    return ((-1 if t == 0 else 2 / bs(NS() + j)) * bc(NS() + j) / c15(pi * bs(NS() + j)) if j < cN() else 0 if t == 0 else
        (1 + eta()) * (-nZ((j - cN()) // zw) * hc((j - cN()) % zw) if (j - cN()) % zw < hn() else sc((j - cN()) // zw, (j - cN()) % zw - hn())))
@table(zn)
def za(j: Nat) -> Real:
    return abs(1 / bs(NS() + j) if j < cN() else ha((j - cN()) % zw) if (j - cN()) % zw < hn() else sa((j - cN()) % zw - hn()))
@table(zn, 3)
def zx(j: Nat, k: Nat) -> Real:
    return bx(NS() + j, k) if j < cN() else nX((j - cN()) // zw, k)
@table(2)
def zB(t: Nat) -> Real:
    return -cth() if t == 0 else (1 + eta()) * sum(nZ(A) * hb() + wd(A) for A in range(6)) - kk - (1 - et2() - c2()) * kap()
# A line in the squared distance below c exp(-a t) on a cube: its slope, and its value at the centre.
def zhi(x: Real, y: Real, z: Real, h: Real) -> Real:
    return dd(abs(x) + h, abs(y) + h, abs(z) + h)
def zlo(x: Real, y: Real, z: Real, h: Real) -> Real:
    return dd(max(0, abs(x) - h), max(0, abs(y) - h), max(0, abs(z) - h))
def zch(c: Real, a: Real, V: Real, L: Real, H: Real) -> Real:
    return (c * exp(-a * H) - V) / (H - L)
def zL(c: Real, x: Real, y: Real, z: Real, h: Real) -> Real:
    return dd(x, y, z) if 0 < c else zlo(x, y, z, h)
def zS(c: Real, a: Real, V: Real, L: Real, x: Real, y: Real, z: Real, h: Real) -> Real:
    return -a * V if 0 < c else zch(c, a, V, L, zhi(x, y, z, h))
# Blocks: on each, the terms that aren't flagged are replaced by their lines once.
def kn() -> Nat: ...
def kt(b: Nat) -> Nat: ...
def kx(b: Nat, k: Nat) -> Real: ...
def kch(n: Nat) -> Nat: ...
def kid(n: Nat) -> Nat: ...
@table(kn(), zn)
def kf(b: Nat, j: Nat) -> Nat:
    x = kx(b, 0) - zx(j, 0)
    y = kx(b, 1) - zx(j, 1)
    z = kx(b, 2) - zx(j, 2)
    L = zlo(x, y, z, kx(b, 3))
    return 0 if 40 < za(j) * L else 1 if kx(b, 4) < abs(zc(kt(b), j)) * exp(-za(j) * L) * min(1, (za(j) * (zhi(x, y, z, kx(b, 3)) - L)) ** 2 / 8) else 0
@table(kn(), zn + 1)
def kr(b: Nat, j: Nat) -> Nat:
    return 0 if j == 0 else kr(b, j - 1) + kf(b, j - 1)
@table(kn(), zn)
def ki(b: Nat, k: Nat) -> Nat:
    return sum(1 if kr(b, j + 1) <= k else 0 for j in range(zn)) if k < kr(b, zn) else 0
def zlow(b: Nat, A: Real, s: Real, p: Real, q: Real, r: Real, x: Real, y: Real, z: Real, h: Real) -> Real:
    n = kr(b, zn)
    @table(n)
    def U0(j: Nat) -> Real:
        return x - zx(ki(b, j), 0)
    @table(n)
    def U1(j: Nat) -> Real:
        return y - zx(ki(b, j), 1)
    @table(n)
    def U2(j: Nat) -> Real:
        return z - zx(ki(b, j), 2)
    @table(n)
    def L(j: Nat) -> Real:
        return zL(zc(kt(b), ki(b, j)), U0(j), U1(j), U2(j), h)
    @table(n)
    def V(j: Nat) -> Real:
        return zc(kt(b), ki(b, j)) * exp(-za(ki(b, j)) * L(j))
    @table(n)
    def S(j: Nat) -> Real:
        return zS(zc(kt(b), ki(b, j)), za(ki(b, j)), V(j), L(j), U0(j), U1(j), U2(j), h)
    return (A + s * dd(x, y, z) - 2 * (p * x + q * y + r * z) + sum(V(j) + S(j) * (dd(U0(j), U1(j), U2(j)) - L(j)) for j in range(n))
        + min(0, s + sum(S(j) for j in range(n))) * (3 * h * h) - 2 * h * (
        abs(s * x - p + sum(S(j) * U0(j) for j in range(n))) + abs(s * y - q + sum(S(j) * U1(j) for j in range(n))) + abs(s * z - r + sum(S(j) * U2(j) for j in range(n)))))
def zok(n: Nat, b: Nat, A: Real, s: Real, p: Real, q: Real, r: Real, x: Real, y: Real, z: Real, h: Real) -> Nat:
    return 0 if n == 0 else 1 if zB(kt(b)) < zlow(b, A, s, p, q, r, x, y, z, h) else prod(
        zok(n - 1, b, A, s, p, q, r, x + h * (i // 4 - 1 / 2), y + h * (i // 2 % 2 - 1 / 2), z + h * (i % 2 - 1 / 2), h / 2) for i in range(8))
def zblk(b: Nat) -> Nat:
    @table(zn)
    def L(j: Nat) -> Real:
        return zL(zc(kt(b), j), kx(b, 0) - zx(j, 0), kx(b, 1) - zx(j, 1), kx(b, 2) - zx(j, 2), kx(b, 3))
    @table(zn)
    def V(j: Nat) -> Real:
        return 0 if kf(b, j) == 1 else zc(kt(b), j) * exp(-za(j) * L(j))
    @table(zn)
    def S(j: Nat) -> Real:
        return 0 if kf(b, j) == 1 else zS(zc(kt(b), j), za(j), V(j), L(j), kx(b, 0) - zx(j, 0), kx(b, 1) - zx(j, 1), kx(b, 2) - zx(j, 2), kx(b, 3))
    return zok(30, b, sum(V(j) + S(j) * (dd(zx(j, 0), zx(j, 1), zx(j, 2)) - L(j)) for j in range(zn)), sum(S(j) for j in range(zn)),
        sum(S(j) * zx(j, 0) for j in range(zn)), sum(S(j) * zx(j, 1) for j in range(zn)), sum(S(j) * zx(j, 2) for j in range(zn)), kx(b, 0), kx(b, 1), kx(b, 2), kx(b, 3))
def ztop(n: Nat, t: Nat, m: Nat, x: Real, y: Real, z: Real, h: Real) -> Nat:
    return 0 if n == 0 else 1 if kid(m) < kn() and kt(kid(m)) == t and kx(kid(m), 0) == x and kx(kid(m), 1) == y and kx(kid(m), 2) == z and kx(kid(m), 3) == h else prod(
        ztop(n - 1, t, kch(m) + i, x + h * (i // 4 - 1 / 2), y + h * (i // 2 % 2 - 1 / 2), z + h * (i % 2 - 1 / 2), h / 2) for i in range(8))
assert all(0 < ztop(30, t, t, 1 / 4, 1 / 4, 1 / 4, 1024) and zB(t) <= sum(min(0, zc(t, j)) * exp(-za(j) * 1000000) for j in range(zn)) for t in range(2))
assert all(abs(zx(j, k)) <= 23 for j in range(zn) for k in range(3))
assert 0 < eta() and 0 < et2() and 0 < c2() and cth() + (1 + eta()) * sum(nZ(A) for A in range(6)) * he() * 4 <= (1 - et2() - c2()) / 2
def oN() -> Nat: ...
@table(oN(), oN())
def tY(i: Nat, j: Nat) -> Real:
    return pY(i, j)
@table(cN(), 308)
def cV(k: Nat, m: Nat) -> Real:
    return sum(tY(m, n) * cal(k, n) for n in range(308)) + 2 * pY(m, NS() + k)
assert psd(cN(), lambda k, l: dl(k, l) * (c2() * bs(NS() + k) * bc(NS() + k) / 2) - (pY(NS() + k, NS() + l) + sum(cal(k, m) * cV(l, m) for m in range(308))))
assert all(0 < zblk(b) and all(ki(b, k) < zn and kf(b, ki(b, k)) == 1 and kr(b, ki(b, k)) == k for k in range(kr(b, zn)))
    and all(kf(b, j) == 0 or (kr(b, j) < kr(b, zn) and ki(b, kr(b, j)) == j) for j in range(zn)) for b in range(kn()))

# The one-body operator lies above a constant plus a matrix in the first 308 Gaussians.
def oP(z: Nat, i: Nat) -> Real: ...
def oG(A: Nat, z: Nat, i: Nat) -> Real: ...
def oL(z: Nat, i: Nat) -> Real: ...
def oH(i: Nat, j: Nat) -> Real: ...
def pW(A: Nat, i: Nat, j: Nat) -> Real:
    d = pdn(i, j, A)
    return rZ(A) * (pS(i, j) * cb(pw(i, j), d)) - sum(sc(A, x) * (pS(i, j) * gg(abs(sa(x)), pw(i, j), d)) for x in range(36)) + wd(A) * pS(i, j)
def pO(A: Nat, i: Nat, j: Nat) -> Real:
    d = pdn(i, j, A)
    return sum(oc(A, t) * (pS(i, j) * gg(abs(oa(A, t)), pw(i, j), d)) for t in range(onn(A)))
@table(308, oN())
def og(z: Nat, i: Nat) -> Real:
    return sum(oG(A, z, i) for A in range(6)) - kk * oP(z, i) + (oL(z, i) if i < 308 else 0)
@table(7, oN(), oN())
def oT(t: Nat, i: Nat, j: Nat) -> Real:
    return (pO(t, i, j) if t < 6 else sum(pW(A, i, j) for A in range(6))) if j <= i else 0
@table(9, oN(), oN())
def oM(t: Nat, i: Nat, j: Nat) -> Real:
    return -(1 / eta()) * oT(t, max(i, j), min(i, j)) if t < 6 else -(1 / et2()) * tY(i, j) if t == 6 else (
        (1 - 1 / et2()) * (pT(i, j) + kap() * pS(i, j)) + kk * pS(i, j) - (1 + 1 / eta()) * oT(6, max(i, j), min(i, j))) if t == 7 else pS(i, j)
@table(9, 308, oN())
def oR(t: Nat, z: Nat, i: Nat) -> Real:
    return oG(t, z, i) if t < 6 else og(z, i) if t == 6 else oP(z, i)
@table(9, 308, oN())
def oMR(t: Nat, z: Nat, i: Nat) -> Real:
    return sum(oM(t, i, j) * oR(t, z, j) for j in range(oN()))
@table(9, 308, oN())
def oLe(t: Nat, z: Nat, i: Nat) -> Real:
    return oR(t, z, i) if t < 8 else 2 / et2() * og(z, i) + 2 / eta() * sum(oG(A, z, i) for A in range(6))
@table(308, 308)
def oHS(z: Nat, i: Nat) -> Real:
    return sum(oH(i, j) * oMR(8, z, j) for j in range(308))
assert psd(308, lambda y, z: sum(oLe(t, y, i) * oMR(t, z, i) for t in range(9) for i in range(oN())) - sum(oMR(8, y, i) * oHS(z, i) for i in range(308)))
assert psd(308, lambda y, z: sum(1000000000000 * oMR(8, y, i) * oMR(8, z, i) for i in range(308)) - dl(y, z))

# Bazley's bound on the short-range repulsion, with pair functions made of products of Gaussians.
def ng() -> Nat: ...
def gB(s: Nat, i: Nat, p: Nat) -> Real: ...
def gc(m: Nat) -> Nat: ...
def gi(m: Nat) -> Nat: ...
def gj(m: Nat) -> Nat: ...
def nP() -> Nat: ...
def nW() -> Nat: ...
def nR() -> Nat: ...
def qa(x: Nat) -> Nat: ...
def qb(x: Nat) -> Nat: ...
def qc(x: Nat) -> Nat: ...
def nr(m: Nat) -> Nat: ...
def ro(m: Nat, j: Nat) -> Nat: ...
def rs(m: Nat, j: Nat) -> Nat: ...
def rl(m: Nat, j: Nat) -> Nat: ...
def fb(m: Nat) -> Nat: ...
def fc(m: Nat, k: Nat) -> Real: ...
assert all(gc(m) < 3 and gi(m) < 308 and gj(m) < 308 for m in range(ng()))
assert all(qa(rs(m, j) + k) == ro(m, j) and qc(rs(m, j) + k) == gc(m) and ro(m, j) < 308 and qb(rs(m, j) + k) < 308 for m in range(ng()) for j in range(nr(m)) for k in range(rl(m, j)))
def gd(i: Nat, j: Nat, k: Nat, l: Nat) -> Real:
    s = pw(i, j) + pw(k, l)
    d = pdd(i, j, k, l)
    return pS(i, j) * pS(k, l) * sum(oc(6, t) * gg(abs(oa(6, t)), s, d) for t in range(onn(6)))
def gG(c: Nat, x: Nat, y: Nat) -> Real:
    return gd(qa(x), qa(y), qb(x), qb(y)) - (0 if c == 1 else gd(qa(x), qb(y), qb(x), qa(y)))
@table(nP(), nW())
def gT(x: Nat, k: Nat) -> Real:
    return gG(qc(x), x, x - k) if k <= x and qc(x) == qc(x - k) else 0
@table(nP(), ng())
def gV(x: Nat, m: Nat) -> Real:
    return sum(fc(m, rs(m, j) + k - fb(m)) * gT(max(x, rs(m, j) + k), max(x, rs(m, j) + k) - min(x, rs(m, j) + k))
        for j in range(nr(m)) for k in range(rl(m, j))) if qc(x) == gc(m) else 0
@table(ng(), ng())
def gQ(m: Nat, n: Nat) -> Real:
    return sum(fc(m, rs(m, j) + k - fb(m)) * gV(rs(m, j) + k, n) for j in range(nr(m)) for k in range(rl(m, j))) if gc(m) == gc(n) else 0
@table(ng(), 308, nR())
def gH(m: Nat, q: Nat, j: Nat) -> Real:
    return sum(fc(m, rs(m, j) + k - fb(m)) * gB(gc(m) // 2, qb(rs(m, j) + k), q) for k in range(rl(m, j)))
@table(ng(), 308, 308)
def gF(m: Nat, p: Nat, q: Nat) -> Real:
    return sum(gB((gc(m) + 1) // 2, ro(m, j), p) * gH(m, q, j) for j in range(nr(m)))
def spn(r: Nat) -> Nat:
    return 0 if r < 34 else 1 if r < 43 else 0 if r < 317 else 1
def lo(r: Nat) -> Nat:
    return r if r < 34 else r - 34 if r < 43 else r - 9 if r < 317 else r - 308
def gl(s: Nat, p: Nat) -> Nat:
    return (p if p < 34 else p + 9) if s == 0 else (p + 34 if p < 9 else p + 308)
def gI(m: Nat) -> Nat:
    return gl((gc(m) + 1) // 2, gi(m))
def gJ(m: Nat) -> Nat:
    return gl(gc(m) // 2, gj(m))
assert all(psd(308, lambda i, j: sum(gB(s, i, p) * gB(s, j, p) for p in range(308)) - pS(i, j) - 0.00000000000001 * dl(i, j)) for s in range(2))

# Sums of squares in Fock space. Spin orbitals below 43 are active, and the others are bounded to second order.
def dlg(v: Nat) -> Real: ...
def sv(v: Nat, p: Nat) -> Real: ...
def p0(p: Nat) -> Real: ...
def p1(m: Nat) -> Real: ...
def p2(m: Nat) -> Real: ...
def gm(p: Nat, q: Nat) -> Nat: ...
def so(p: Nat, q: Nat) -> Real: ...
def de() -> Real: ...
def zG(x: Nat, y: Nat) -> Real: ...
def zQ(p: Nat, q: Nat, r: Nat, s: Nat) -> Real: ...
def z1(p: Nat, q: Nat) -> Real: ...
assert all(gI(m) < 43 and gJ(m) < 43 for m in range(ng()))
assert all(dl(gI(m), gI(n)) * dl(gJ(m), gJ(n)) - dl(gI(m), gJ(n)) * dl(gJ(m), gI(n)) == dl(m, n) for m in range(ng()) for n in range(ng()))
assert all(exp(p0(p)) + sum(dl(gI(m), p) * exp(p1(m)) + dl(gJ(m), p) * exp(p2(m)) for m in range(ng())) <= 1 for p in range(43))
assert all(gm(p, q) < ng() and gm(q, p) == gm(p, q) and all(dl(gI(m), p) * dl(gJ(m), q) == dl(gm(p, q), m) * so(p, q) for m in range(ng())) for p in range(43) for q in range(43))
@table(616)
def dv(v: Nat) -> Real:
    return 0 if v < 43 else exp(dlg(v))
def Fg(m: Nat, r: Nat, u: Nat) -> Real:
    return gF(m, lo(r), lo(u)) if spn(r) == (gc(m) + 1) // 2 and spn(u) == gc(m) // 2 else 0
def tt(v: Nat, m: Nat, r: Nat) -> Real:
    return 0 if v < 43 else (Fg(m, v, r) - Fg(m, r, v)) * dv(v) / (dv(v) ** 2 + dv(r) ** 2)
@table(616, ng(), 308)
def Tt(r: Nat, m: Nat, p: Nat) -> Real:
    return tt(gl(gc(m) - spn(r), p), m, r)
def ZZ(m: Nat, r: Nat, n: Nat, u: Nat) -> Real:
    return sum(Tt(r, m, p) * Tt(u, n, p) for p in range(308)) if spn(r) <= gc(m) and gc(m) <= spn(r) + 1 and gc(m) + spn(u) == gc(n) + spn(r) else 0
@table(43, 43)
def sn(p: Nat, q: Nat) -> Real:
    return so(p, q) - so(q, p)
@table(43)
def w0(p: Nat) -> Real:
    return 1 / exp(p0(p))
@table(ng())
def w1(m: Nat) -> Real:
    return 1 / exp(p1(m)) + 1 / exp(p2(m))
@table(ng(), ng())
def QV(m: Nat, n: Nat) -> Real:
    return sum(ZZ(m, r, n, r) for r in range(616)) if n <= m else 0
@table(616, 616)
def RV(r: Nat, u: Nat) -> Real:
    return sum((1 - (0 if r < 43 or u < 43 else w1(m))) * ZZ(m, r, m, u) for m in range(ng())) if u <= r else 0
@table(1849, 1849)
def XV(x: Nat, y: Nat) -> Real:
    return sum(0 if sn(p, x // 43) == 0 or sn(p, y // 43) == 0 else
        w0(p) * sn(p, x // 43) * sn(p, y // 43) * ZZ(gm(p, x // 43), x % 43, gm(p, y // 43), y % 43) for p in range(43)) if y <= x else 0
def GG(q: Nat, r: Nat, t: Nat, u: Nat) -> Real:
    return XV(max(43 * q + r, 43 * t + u), min(43 * q + r, 43 * t + u)) + zG(43 * q + r, 43 * t + u)
def Qa(p: Nat, q: Nat, r: Nat, s: Nat) -> Real:
    return zQ(p, q, r, s) - zQ(q, p, r, s) - zQ(p, q, s, r) + zQ(q, p, s, r)
def KK(p: Nat, q: Nat, r: Nat, s: Nat) -> Real:
    return (so(p, q) * (2 * Fg(gm(p, q), r, s) - so(r, s) * (gQ(gm(p, q), gm(r, s)) + QV(max(gm(p, q), gm(r, s)), min(gm(p, q), gm(r, s)))))
        + GG(s, p, q, r) - zQ(p, q, r, s))
def KA(p: Nat, q: Nat, r: Nat, s: Nat) -> Real:
    return KK(p, q, r, s) - KK(q, p, r, s) - KK(p, q, s, r) + KK(q, p, s, r) + dl(p, r) * dl(q, s) + dl(q, r) * dl(p, s)
def XL(q: Nat, r: Nat) -> Real:
    return sum(w0(p) * sv(v, p) * (sn(p, q) * tt(v, gm(p, q), r)) for v in range(616) for p in range(43))
def hA(r: Nat, u: Nat) -> Real:
    return (2 * XL(r, u) - sum(GG(q, r, q, u) for q in range(43)) - zG(43 * r + u, 1849) - zG(1849, 43 * r + u)
        + sum(Qa(q, r, q, u) for q in range(43)) + z1(r, u))
def h2(r: Nat, u: Nat) -> Real:
    return RV(max(r, u), min(r, u)) - dl(r, u) * dv(r) ** 2 + (2 * (dv(r) * sv(r, u)) + (hA(r, u) if r < 43 else 0) if u < 43 else 0)
k2 = -sum(w0(p) * sv(v, p) ** 2 for v in range(616) for p in range(43)) - zG(1849, 1849) - sum(
    sum(Qa(q, r, q, u) for q in range(43)) * (dl(r, u) / 2) + z1(r, u) * dl(r, u) for r in range(43) for u in range(43))
assert psd(43, lambda p, q: z1(p, q))
assert psd(1850, lambda x, y: zG(x, y))
assert psd(1849, lambda x, y: zQ(x // 43, x % 43, y // 43, y % 43))
assert psd(1849, lambda x, y: KA(x // 43, x % 43, y // 43, y % 43))

@table(2, 308, 308)
def hB1(s: Nat, q: Nat, i: Nat) -> Real:
    return sum(oH(i, j) * gB(s, j, q) for j in range(308))
def hB(s: Nat, p: Nat, q: Nat) -> Real:
    return sum(gB(s, i, p) * hB1(s, q, i) for i in range(308))
def hF(r: Nat, u: Nat) -> Real:
    return hB(spn(r), lo(r), lo(u)) if spn(r) == spn(u) else 0
assert 0 <= de()
assert psd(616, lambda r, u: hF(r, u) + h2(r, u) + dl(r, u) * (de() if spn(r) == 1 else 0))
EL = show(Eons + 18 * eu() - 5 * de() + k2)

assert -63.3377 <= EL
```

The certificate's arrays, by value or by size: NB = 3375; NS = 1216; bls: 3375; blc: 3375; bx: 3375 × 3; cN = 2159; cal: 2159 × 308; cth = 0.254; c2 = 0.32047100000000006; uo = 1096; un = 120; um = 33; ud = 181; uC: 33 × 120; uD: 181 × 18; uc: 181; uslot = [0, 1, 2, 3, 4, 5, 6, 7, 8, 9, 10, 11, 12, 0, 0, 0, 0, 1, 1, 1, 1, 2, 2, 2, 2, 3, 3, 3, 3, 4, 4, 4, 4]; ux: 120 × 120; ua: 7260; ub: 7260; up = 7260; kap = 0.15; yc: 33; ya: 33; lc: 46; la: 46; wd: 7; hc: 24; ha: 24; he = 0.0003; hb = 0.0012290847846349428; eta = 0.13; et2 = 0.12; eu = -0.22; yn = 33; ln = 46; hn = 24; wc: 9; wa: 9; ws = [0.0, 1.5, 5.0, 14.0]; wq: 7 × 4; onn = [42, 42, 42, 42, 42, 42, 13]; oc: 7 × 42; oa: 7 × 42; ym = 104; yg: 105; mn = [662, 591, 395, 398, 396, 338, 384, 354]; mg: 8 × 663; oN = 1096; oP: 308 × 1096; oG: 6 × 308 × 1096; oL: 308 × 308; oH: 308 × 308; ng = 347; gB: 2 × 308 × 308; gc: 347; gi: 347; gj: 347; nP = 9828; nW = 5754; nR = 88; qa: 9828; qb: 9828; qc: 9828; nr: 347; ro: 347 × 88; rs: 347 × 88; rl: 347 × 88; fb: 347; fc: 347 × 1631; dlg: 616; sv: 616 × 43; p0: 43; p1: 347; p2: 347; gm: 43 × 43; so: 43 × 43; de = 1.4707888222200904; zG: 1850 × 1850; zQ: 43 × 43 × 43 × 43; ….

The calls to `show` printed:

```text
[-61.58929406602898488573561 +/- 1.39e-9]
[-63.33758326421376763995519 +/- 2.75e-16]
```

## Proof

Comments that start with `-->` or `/->` are Lean's own output: what is new in the first goal and its hypotheses before the next tactic, apart from very long entries. In them, … is a subterm that hasn't changed since that goal or hypothesis was last shown.

```lean
-- Left out here: 1200 repetitive declarations (Config, unit, unitOf, …, pt).
section
noncomputable section
namespace W
open QM Real Finset Numerics
lemma nsq (x : Space) : ‖x‖^2 = dd (x 0) (x 1) (x 2) := by
  rw [EuclideanSpace.norm_sq_eq]; simp [Fin.sum_univ_three, dd, sq]
lemma nsq_pt (X Y : ℕ → ℝ) : ‖pt X - pt Y‖^2 = dd (X 0 - Y 0) (X 1 - Y 1) (X 2 - Y 2) := by
  rw [nsq]; simp [pt]
lemma nuc_eq : nuclei = nucleiOf 6 nZ nX := by
  simp [nuclei, nucleiOf, List.range_succ, nZ, nX, pick]
lemma enuc_eq : nuclearRepulsion nuclei = Enuc := by rw [nuc_eq, nuclearRepulsion_nucleiOf]; /-> ⊢ ∑ a ∈ range 6, ∑ b ∈ range a, nZ a * nZ b / √(∑ k ∈ range 3, (nX a k - nX b k) ^ 2) = Enuc -/ rfl
lemma c15_eq {u : ℝ} (h : 0 ≤ u) : √u^3 = c15 u := by rw [pow_succ, sq_sqrt h]; rfl
lemma c15_pos {u : ℝ} (h : 0 < u) : 0 < c15 u := by unfold c15; positivity
lemma c15_mul {u v : ℝ} (h : 0 ≤ u) : c15 (u*v) = c15 u * c15 v := by simp only [c15, sqrt_mul h]; ring
lemma c15_div {u v : ℝ} (h : 0 ≤ u) : c15 (u/v) = c15 u / c15 v := by simp only [c15, sqrt_div h]; ring
lemma dl_eq (i j) : dl i j = if i = j then 1 else 0 := by simp [dl]
def cl (s : ℝ) (P x : Space) : ℝ := cld s (‖x-P‖^2)
variable {s t a : ℝ}
lemma cl_e (s P x) : cl s P x = (c15 (π*s))⁻¹ * exp (-s⁻¹ * ‖x-P‖^2) := by
  unfold cl cld; rw [div_eq_inv_mul]; congr 2; /-> ⊢ -‖x - P‖ ^ 2 / s = -s⁻¹ * ‖x - P‖ ^ 2 -/ ring
lemma cl_h (s P x) : cl s P x = (c15 (π*s))⁻¹ * hermiteGauss s⁻¹ 0 (P-x) := by
  rw [cl_e, hermiteGauss_zero, norm_sub_rev]
lemma cl_gauss (hs : 0 < s) (ha : 0 ≤ a) (P C : Space) :
    ∫ x, exp (-a*‖x-C‖^2) * cl s P x = gg a s (‖P-C‖^2) := by
  simp_rw [cl_h, mul_left_comm (exp _)]
  --> ⊢ ∫ (x : Space), (c15 (π * s))⁻¹ * (rexp (-a * ‖x - C‖ ^ 2) * hermiteGauss s⁻¹ 0 (P - x)) = gg a s (‖P - C‖ ^ 2)
  rw [integral_const_mul, hermiteGauss_gaussian (by positivity) ha, hermiteGauss_zero, c15_eq (by positivity),
    show π/(s⁻¹+a) = π*s/(1+a*s) by field_simp, c15_div (by positivity)]
  --> ⊢ (c15 (π * s))⁻¹ * (c15 (π * s) / c15 (1 + a * s) * rexp (-(s⁻¹ * a / (s⁻¹ + a)) * ‖P - C‖ ^ 2)) = gg a s (‖P - C‖ ^ 2)
  have := c15_pos (mul_pos pi_pos hs)
  --> this : 0 < c15 (π * s)
  rw [show -(s⁻¹*a/(s⁻¹+a))*‖P-C‖^2 = -a*‖P-C‖^2/(1+a*s) by field_simp]
  --> ⊢ (c15 (π * s))⁻¹ * (c15 (π * s) / c15 (1 + a * s) * rexp (-a * ‖P - C‖ ^ 2 / (1 + a * s))) = gg a s (‖P - C‖ ^ 2)
  simp only [gg]; /-> ⊢ … = rexp (-a * ‖P - C‖ ^ 2 / (1 + a * s)) / c15 (1 + a * s) -/ field_simp
lemma cl_int (hs : 0 < s) (P) : ∫ x, cl s P x = 1 := by
  simpa [gg, c15] using cl_gauss hs le_rfl P 0
lemma cb_eq (hs : 0 < s) (d) : cb s d = 2/√(π*s) * boys 0 (d/s) := by
  unfold cb; split_ifs with h
  --> h : 1e-6 < d  ⊢ erf √(d / s) / √d = 2 / √(π * s) * boys 0 (d / s)
  · have hd : 0 < d := lt_trans (by norm_num) h
    have := softCoulomb_eq_erf (√s)⁻¹ (sqrt_pos.2 hd).ne'
    --> this : softCoulomb (√s)⁻¹ √d = erf ((√s)⁻¹ * √d) / √d
    rw [softCoulomb_eq_boys, inv_pow, sq_sqrt hs.le, sq_sqrt hd.le, inv_mul_eq_div, inv_mul_eq_div] at this
    --> this : 2 * (√s)⁻¹ / √π * boys 0 (d / s) = erf (√d / √s) / √d
    rw [sqrt_div hd.le, ← this, sqrt_mul pi_pos.le]; /-> ⊢ 2 * (√s)⁻¹ / √π * boys 0 (d / s) = 2 / (√π * √s) * boys 0 (d / s) -/ ring
  --> h : ¬1e-6 < d  ⊢ 2 / √(π * s) * boys 0 (d / s) = 2 / √(π * s) * boys 0 (d / s)
  · rfl
lemma cl_coul (hs : 0 < s) (P C : Space) : ∫ x, 1/‖x-C‖ * cl s P x = cb s (‖P-C‖^2) := by
  simp_rw [cl_h, mul_left_comm ((1:ℝ)/‖_‖)]
  --> ⊢ ∫ (x : Space), (c15 (π * s))⁻¹ * (1 / ‖x - C‖ * hermiteGauss s⁻¹ 0 (P - x)) = cb s (‖P - C‖ ^ 2)
  rw [integral_const_mul, hermiteGauss_coulomb (by positivity), show (0 : Fin 3 → ℕ) = ![0,0,0] by decide,
    hermiteCoulomb_zero, cb_eq hs, nsq, inv_mul_eq_div s]
  --> ⊢ (c15 (π * s))⁻¹ * (2 * π / s⁻¹ * ((-2 * s⁻¹) ^ 0 * boys 0 (((P - C).ofLp 0 ^ 2 + (P - C).ofLp 1 ^ 2 + (P - C).ofLp 2 ^ 2) / s))) = 2 / √(π * s) * boys 0 (dd ((P - C).ofLp 0) ((P - C).ofLp 1) ((P - C).ofLp 2) / s)
  simp only [dd, ← sq, c15]; /-> ⊢ (π * s * √(π * s))⁻¹ * … = 2 / √(π * s) * boys 0 (((P - C).ofLp 0 ^ 2 + (P - C).ofLp 1 ^ 2 + (P - C).ofLp 2 ^ 2) / s) -/ field_simp
lemma cl_two (hs : 0 < s) (ht : 0 < t) (P Q) {K : Space → ℝ} (hK : Weight K) :
    ∫ x, ∫ y, cl s P x * cl t Q y * K (x-y) = ∫ x, K (x-Q) * cl (s+t) P x := by
  have e (a b c d k : ℝ) : a*b*(c*d)*k = (a*c)*(b*d*k) := by ring
  simp_rw [cl_h, e, mul_left_comm (K _), integral_const_mul]
  --> ⊢ (c15 (π * s))⁻¹ * (c15 (π * t))⁻¹ * ∫ (a : Space) (a_1 : Space), hermiteGauss s⁻¹ 0 (P - a) * hermiteGauss t⁻¹ 0 (Q - a_1) * K (a - a_1) = (c15 (π * (s + t)))⁻¹ * ∫ (a : Space), K (a - Q) * hermiteGauss (s + t)⁻¹ 0 (P - a)
  rw [hermiteGauss_interaction (by positivity) (by positivity) hK, c15_eq (by positivity),
    show s⁻¹*t⁻¹/(s⁻¹+t⁻¹) = (s+t)⁻¹ by field_simp; /-> ⊢ s + t = t + s -/ ring,
    show π/(s⁻¹+t⁻¹) = (π*s)*(π*t)/(π*(s+t)) by field_simp; ring, c15_div (by positivity), c15_mul (u := π*s) (by positivity)]
  --> ⊢ (c15 (π * s))⁻¹ * (c15 (π * t))⁻¹ * ((-1) ^ (0 0 + 0 1 + 0 2) * (c15 (π * s) * c15 (π * t) / c15 (π * (s + t))) * ∫ (x : Space), K (x - Q) * hermiteGauss (s + t)⁻¹ (0 + 0) (P - x)) = …
  have := c15_pos (mul_pos pi_pos hs); have := c15_pos (mul_pos pi_pos ht)
  --> this✝ : 0 < c15 (π * s);  this : 0 < c15 (π * t)
  rw [← mul_assoc, add_zero]; congr 1; simp; /-> ⊢ (c15 (π * s))⁻¹ * (c15 (π * t))⁻¹ * (c15 (π * s) * c15 (π * t) / c15 (π * (s + t))) = (c15 (π * (s + t)))⁻¹ -/ field_simp
lemma bs_pos (i) : 0 < bs i := exp_pos _
lemma bc_pos (i) : 0 < bc i := exp_pos _
lemma pw_pos (i j) : 0 < pw i j := by have := bs_pos i; have := bs_pos j; unfold pw; /-> this✝ : 0 < bs i;  this : 0 < bs j  ⊢ 0 < bs i * bs j / (bs i + bs j) -/ positivity
def b (i : ℕ) (x : Space) : ℝ := bc i * cl (bs i) (pt (bx i)) x
@[fun_prop] lemma b_trial (i) : Trial (b i) := by
  have := bs_pos i
  --> this : 0 < bs i
  unfold b; simp only [cl_e]; /-> ⊢ Trial fun x => bc i * ((c15 (π * bs i))⁻¹ * rexp (-(bs i)⁻¹ * ‖x - pt (bx i)‖ ^ 2)) -/ fun_prop (disch := positivity)
lemma b_mul (i j x) : b i x * b j x = pS i j * cl (pw i j) (pt (pX i j)) x := by
  have := bs_pos i; have := bs_pos j
  --> this✝ : 0 < bs i;  this : 0 < bs j
  have e (a b x y u v : ℝ) : a*(x/u)*(b*(y/v)) = a*b*((x*y)/(u*v)) := by ring
  simp only [b, pS, cl, cld]
  --> ⊢ bc i * (rexp (-‖x - pt (bx i)‖ ^ 2 / bs i) / c15 (π * bs i)) * (bc j * (rexp (-‖x - pt (bx j)‖ ^ 2 / bs j) / c15 (π * bs j))) = bc i * bc j * (rexp (-bd i j / (bs i + bs j)) / c15 (π * (bs i + bs j))) * (rexp (-‖x - pt (pX i j)‖ ^ 2 / pw i j) / c15 (π * pw i j))
  rw [e, mul_assoc (bc i * bc j), div_mul_div_comm, ← exp_add, ← exp_add, ← c15_mul (by positivity), ← c15_mul (by positivity)]
  --> ⊢ bc i * bc j * (rexp (-‖x - pt (bx i)‖ ^ 2 / bs i + -‖x - pt (bx j)‖ ^ 2 / bs j) / c15 (π * bs i * (π * bs j))) = bc i * bc j * (rexp (-bd i j / (bs i + bs j) + -‖x - pt (pX i j)‖ ^ 2 / pw i j) / c15 (π * (bs i + bs j) * (π * pw i j)))
  congr 3
  --> ⊢ -‖x - pt (bx i)‖ ^ 2 / bs i + -‖x - pt (bx j)‖ ^ 2 / bs j = -bd i j / (bs i + bs j) + -‖x - pt (pX i j)‖ ^ 2 / pw i j
  · simp only [nsq]; simp [pt, dd, bd, pw, pX]; field_simp; ring
  --> ⊢ π * bs i * (π * bs j) = π * (bs i + bs j) * (π * pw i j)
  · unfold pw; /-> ⊢ π * bs i * (π * bs j) = π * (bs i + bs j) * (π * (bs i * bs j / (bs i + bs j))) -/ field_simp
lemma b_S (i j) : ∫ x, b i x * b j x = pS i j := by
  simp [b_mul, integral_const_mul, cl_int (pw_pos i j)]
lemma b_G (ha : 0 ≤ a) (i j A) : ∫ x, exp (-a*‖x-pt (nX A)‖^2) * (b i x * b j x) = pS i j * gg a (pw i j) (pdn i j A) := by
  simp_rw [b_mul, mul_left_comm (exp _)]; rw [integral_const_mul, cl_gauss (pw_pos i j) ha, nsq_pt]; /-> ⊢ pS i j * gg a (pw i j) (dd (pX i j 0 - nX A 0) (pX i j 1 - nX A 1) (pX i j 2 - nX A 2)) = pS i j * gg a (pw i j) (pdn i j A) -/ rfl
lemma b_C (i j A) : ∫ x, 1/‖x-pt (nX A)‖ * (b i x * b j x) = pS i j * cb (pw i j) (pdn i j A) := by
  simp_rw [b_mul, mul_left_comm ((1:ℝ)/‖_‖)]; rw [integral_const_mul, cl_coul (pw_pos i j), nsq_pt]; /-> ⊢ pS i j * cb (pw i j) (dd (pX i j 0 - nX A 0) (pX i j 1 - nX A 1) (pX i j 2 - nX A 2)) = pS i j * cb (pw i j) (pdn i j A) -/ rfl
lemma b_two (i j k l) {K : Space → ℝ} (hK : Weight K) : ∫ x, ∫ y, b i x * b j x * (b k y * b l y) * K (x-y) =
    pS i j * pS k l * ∫ x, K (x-pt (pX k l)) * cl (pw i j + pw k l) (pt (pX i j)) x := by
  rw [← cl_two (pw_pos _ _) (pw_pos _ _) _ _ hK]; simp only [b_mul, ← integral_const_mul]
  --> ⊢ ∫ (x : Space) (y : Space), pS i j * cl (pw i j) (pt (pX i j)) x * (pS k l * cl (pw k l) (pt (pX k l)) y) * K (x - y) = ∫ (a : Space) (a_1 : Space), pS i j * pS k l * (cl (pw i j) (pt (pX i j)) a * cl (pw k l) (pt (pX k l)) a_1 * K (a - a_1))
  congr! 4; /-> x✝¹ x✝ : Space  ⊢ pS i j * cl (pw i j) (pt (pX i j)) x✝¹ * (pS k l * cl (pw k l) (pt (pX k l)) x✝) * K (x✝¹ - x✝) = pS i j * pS k l * (cl (pw i j) (pt (pX i j)) x✝¹ * cl (pw k l) (pt (pX k l)) x✝ * K (x✝¹ - x✝)) -/ ring
lemma slopes (a A c C : ℝ) (h : 0 < a + c) : qm_slopes a A 0 c C 0 =
    qm_overlap a A 0 c C 0 * (2*a*c/(a+c) * (1 - 2*a*c/(a+c)*(A-C)^2)) := by
  simp only [qm_slopes, qm_overlap, qm_product]
  generalize exp _ = E; generalize √_ = S
  --> E S : ℝ  ⊢ (long)
  simp [qm_expansion]; field_simp; /-> ⊢ a * c * E * (2 * a * c * (C - A) * (A - C) + (a + c)) * S = a * c * E * S * (a + c - 2 * a * c * (A - C) ^ 2) -/ ring
lemma b_T (i j) : ∑ k, (∫ x, pd (unit k) (b i) x * pd (unit k) (b j) x) / 2 = pT i j := by
  have hi := bs_pos i; have hj := bs_pos j
  --> hi : 0 < bs i;  hj : 0 < bs j
  have hp : 0 < (bs i)⁻¹ + (bs j)⁻¹ := by positivity
  have e (i) : ∃ c, b i = fun x => c * gto (bs i)⁻¹ (pt (bx i)) 0 x :=
    ⟨bc i * (c15 (π*bs i))⁻¹, by ext x; /-> hi : 0 < bs i✝;  hp : 0 < (bs i✝)⁻¹ + (bs j)⁻¹;  x : Space  ⊢ b i x = bc i * (c15 (π * bs i))⁻¹ * gto (bs i)⁻¹ (pt (bx i)) 0 x -/ simp [b, cl_e, gto, mul_assoc]⟩
  obtain ⟨c, hc⟩ := e i; obtain ⟨d, hd⟩ := e j
  --> c : ℝ;  hc : b i = fun x => c * gto (bs i)⁻¹ (pt (bx i)) 0 x;  d : ℝ
  --> hd : b j = fun x => d * gto (bs j)⁻¹ (pt (bx j)) 0 x
  have D (a X c v x) : pd v (fun x => c * gto a X 0 x) x = c * pd v (gto a X 0) x := by
    apply pd_const_mul
    all_goals (unfold gto; simp only [nsq, dd]; fun_prop)
  rw [pT, ← b_S, hc, hd]
  --> ⊢ ∑ k, (∫ (x : Space), pd (unit k) (fun x => c * gto (bs i)⁻¹ (pt (bx i)) 0 x) x * pd (unit k) (fun x => d * gto (bs j)⁻¹ (pt (bx j)) 0 x) x) / 2 = (∫ (x : Space), (fun x => c * gto (bs i)⁻¹ (pt (bx i)) 0 x) x * (fun x => d * gto (bs j)⁻¹ (pt (bx j)) 0 x) x) * (3 - 2 * bd i j / (bs i + bs j)) / (bs i + bs j)
  simp only [D, mul_mul_mul_comm c _ d, integral_const_mul, gto_slopes hp, gto_overlap hp, Pi.zero_apply, slopes _ _ _ _ hp]
  simp [Fin.sum_univ_three, Fin.prod_univ_three, pt, bd, dd]
  field_simp; ring
lemma b_form {V : Space → ℝ} (hV : Weight V) (i j) : form₁ V (b i) (b j) = pT i j + ∫ x, V x * (b i x * b j x) := by
  rw [form₁_eq hV (b_trial i) (b_trial j), b_T]
@[fun_prop] lemma wt_gauss (a : ℝ) (C : Space) : Weight fun x : Space => exp (-|a| * ‖x-C‖^2) :=
  (Slow.of_bounded (by fun_prop) 1 fun x => by simp; positivity).weight
lemma symw {f : ℕ → ℕ → ℝ} (h : ∀ i j, f i j = f j i) (i j) : (if j ≤ i then (if j ≤ i then f i j else 0) else (if i ≤ j then f j i else 0)) = f i j := by
  split_ifs <;> first | rfl | exact h _ _ | omega
/-- A matrix with trivial kernel has an inverse. -/
lemma exists_inv (n : ℕ) (A : ℕ → ℕ → ℝ) (h : ∀ x : ℕ → ℝ, (∀ i ∈ range n, ∑ j ∈ range n, A i j * x j = 0) → ∑ i ∈ range n, x i ^ 2 ≤ 0) :
    ∃ Z : ℕ → ℕ → ℝ, ∀ i ∈ range n, ∀ k ∈ range n, ∑ j ∈ range n, A i j * Z j k = dl i k ∧ ∑ j ∈ range n, Z i j * A j k = dl i k := by
  let B : Matrix (Fin n) (Fin n) ℝ := .of fun i j => A i j
  have hB : IsUnit B.det := by
    rw [isUnit_iff_ne_zero]; intro h0
    --> h0 : B.det = 0  ⊢ False
    obtain ⟨v, hv, e⟩ := Matrix.exists_mulVec_eq_zero_iff.2 h0
    --> v : Fin n → ℝ;  hv : v ≠ 0;  e : B.mulVec v = 0
    have := h (fun i => if h : i < n then v ⟨i,h⟩ else 0) fun i hi => by
      --> i : ℕ;  hi : i ∈ range n  ⊢ (∑ j ∈ range n, A i j * if h : j < n then v ⟨j, h⟩ else 0) = 0
      simpa [sum_range, Matrix.mulVec, dotProduct, B] using congrFun e ⟨i, mem_range.1 hi⟩
    --> this : ∑ i ∈ range n, (if h : i < n then v ⟨i, h⟩ else 0) ^ 2 ≤ 0
    simp only [sum_range, Fin.is_lt, dite_true] at this
    --> this : ∑ x, v ⟨↑x, ⋯⟩ ^ 2 ≤ 0
    apply hv; ext i
    --> i : Fin n  ⊢ v i = 0 i
    simpa using (single_le_sum (fun i _ => sq_nonneg (v i)) (mem_univ i)).trans this
  have h1 := B.mul_nonsing_inv hB; have h2 := B.nonsing_inv_mul hB
  --> h1 : B * B⁻¹ = 1;  h2 : B⁻¹ * B = 1
  generalize B⁻¹ = C at h1 h2
  --> C : Matrix (Fin n) (Fin n) ℝ;  h1 : B * C = 1;  h2 : C * B = 1
  refine ⟨fun i j => if h : i < n ∧ j < n then C ⟨i,h.1⟩ ⟨j,h.2⟩ else 0, fun i hi k hk => ?_⟩
  --> i : ℕ;  hi : i ∈ range n;  k : ℕ;  hk : k ∈ range n
  --> ⊢ ∑ j ∈ range n, A i j * (fun i j => if h : i < n ∧ j < n then C ⟨i, ⋯⟩ ⟨j, ⋯⟩ else 0) j k = dl i k ∧ ∑ j ∈ range n, (fun i j => if h : i < n ∧ j < n then C ⟨i, ⋯⟩ ⟨j, ⋯⟩ else 0) i j * A j k = dl i k
  rw [mem_range] at hi hk
  --> hi : i < n;  hk : k < n
  constructor
  --> ⊢ ∑ j ∈ range n, A i j * (fun i j => if h : i < n ∧ j < n then C ⟨i, ⋯⟩ ⟨j, ⋯⟩ else 0) j k = dl i k
  · simpa [sum_range, hi, hk, Matrix.mul_apply, Matrix.one_apply, dl_eq, B] using congrFun₂ h1 ⟨i,hi⟩ ⟨k,hk⟩
  --> ⊢ ∑ j ∈ range n, (fun i j => if h : i < n ∧ j < n then C ⟨i, ⋯⟩ ⟨j, ⋯⟩ else 0) i j * A j k = dl i k
  · simpa [sum_range, hi, hk, Matrix.mul_apply, Matrix.one_apply, dl_eq, B] using congrFun₂ h2 ⟨i,hi⟩ ⟨k,hk⟩
end W
end
end

-- Module Up
def Up.Facts : Prop :=
  (∀ «i» : ℕ, «i» < (Numerics.«um») → ((0 : ℝ) < (Numerics.«uW» «i» «i»))) ∧
  (∀ «d» : ℕ, «d» < (Numerics.«ud») → (∀ «i» : ℕ, «i» < (18 : ℕ) → (((Numerics.«uD» «d» «i») < (Numerics.«um»)) ∧ ((Numerics.«uslot» (Numerics.«uD» «d» «i»)) = («i» % (13 : ℕ)))))) ∧
  (∀ «p» : ℕ, … (the rest restates the numerics in Lean)
section
noncomputable section
namespace W
open QM Real Finset Numerics
lemma upd_diag {N} (d : Fin N → ℝ) (i) : (Matrix.diagonal d).updateRow i (Pi.single i 1) = Matrix.diagonal fun k => if k = i then 1 else d k := by
  ext a c; simp only [Matrix.updateRow_apply, Matrix.diagonal_apply, Pi.single_apply]; /-> a c : Fin N  ⊢ (if a = i then if c = i then 1 else 0 else if a = c then d a else 0) = if a = c then if a = i then 1 else d a else 0 -/ grind
lemma cof2_diag {N} (d : Fin N → ℝ) (i k j l) : cofactor₂ (Matrix.diagonal d) i k j l =
    (∏ a, if a = i ∨ a = j then 1 else d a) * ((if k = i then 1 else 0) * (if l = j then 1 else 0) - (if k = j then 1 else 0) * (if l = i then 1 else 0)) := by
  have := Slater.cofactor₂_of_inverse (s := 1) (t := 1) (by simp) i k j l
  --> this : cofactor₂ 1 i k j l = Matrix.det 1 * (1 k i * 1 l j - 1 k j * 1 l i)
  simp only [Matrix.det_one, one_mul, Matrix.one_apply] at this
  --> this : cofactor₂ 1 i k j l = ((if k = i then 1 else 0) * if l = j then 1 else 0) - (if k = j then 1 else 0) * if l = i then 1 else 0
  rw [← this]; unfold cofactor₂ cofactor; split_ifs; /-> h✝ : j = i  ⊢ 0 = (∏ a, if a = i ∨ a = j then 1 else d a) * 0 -/ simp
  --> h✝ : ¬j = i
  --> ⊢ (((Matrix.diagonal d).updateRow i (Pi.single k 1)).updateRow j (Pi.single l 1)).det = … * ((Matrix.updateRow 1 i (Pi.single k 1)).updateRow j (Pi.single l 1)).det
  rw [← Matrix.det_mul_column]; congr 1; ext a c
  --> a c : Fin N
  --> ⊢ … j (Pi.single l 1) a c = Matrix.of (fun i_1 j_1 => (if i_1 = i ∨ i_1 = j then 1 else d i_1) * … j (Pi.single l 1) i_1 j_1) a c
  simp only [Matrix.updateRow_apply, Matrix.diagonal_apply, Matrix.of_apply, Matrix.one_apply]; /-> ⊢ (if a = j then Pi.single l 1 c else if a = i then Pi.single k 1 c else if a = c then d a else 0) = (if a = i ∨ a = j then 1 else d a) * if a = j then Pi.single l 1 c else if a = i then Pi.single k 1 c else if a = c then 1 else 0 -/ grind
lemma cof_diag {N} (d : Fin N → ℝ) (i k) : cofactor (Matrix.diagonal d) i k =
    (∏ a, if a = i then 1 else d a) * (if k = i then 1 else 0) := by
  have := Slater.cofactor_of_inverse (s := 1) (t := 1) (by simp) i k
  --> this : cofactor 1 i k = Matrix.det 1 * 1 k i
  simp only [Matrix.det_one, one_mul, Matrix.one_apply] at this
  --> this : cofactor 1 i k = if k = i then 1 else 0
  rw [← this]; unfold cofactor
  --> ⊢ ((Matrix.diagonal d).updateRow i (Pi.single k 1)).det = (∏ a, if a = i then 1 else d a) * (Matrix.updateRow 1 i (Pi.single k 1)).det
  rw [← Matrix.det_mul_column]; congr 1; ext a c
  --> a c : Fin N
  --> ⊢ (Matrix.diagonal d).updateRow i (Pi.single k 1) a c = Matrix.of (fun i_1 j => (if i_1 = i then 1 else d i_1) * Matrix.updateRow 1 i (Pi.single k 1) i_1 j) a c
  simp only [Matrix.updateRow_apply, Matrix.diagonal_apply, Matrix.of_apply, Matrix.one_apply]; /-> ⊢ (if a = i then Pi.single k 1 c else if a = c then d a else 0) = (if a = i then 1 else d a) * if a = i then Pi.single k 1 c else if a = c then 1 else 0 -/ grind
lemma b_eri (i j k l) : ∫ x, ∫ y, b i x * b j x * (b k y * b l y) / ‖x-y‖ = eri i j k l := by
  have := b_two i j k l (K := fun x => 1/‖x‖) (by fun_prop)
  --> this : ∫ (x : Space) (y : Space), b i x * b j x * (b k y * b l y) * (1 / ‖x - y‖) = pS i j * pS k l * ∫ (x : Space), 1 / ‖x - pt (pX k l)‖ * cl (pw i j + pw k l) (pt (pX i j)) x
  rw [cl_coul (add_pos (pw_pos _ _) (pw_pos _ _)), nsq_pt] at this
  --> this : … = pS i j * pS k l * cb (pw i j + pw k l) (dd (pX i j 0 - pX k l 0) (pX i j 1 - pX k l 1) (pX i j 2 - pX k l 2))
  simp only [mul_one_div] at this; /-> this : ∫ (x : Space) (y : Space), b i x * b j x * (b k y * b l y) / ‖x - y‖ = … -/ exact this
lemma eri_s (i j k l) : eri i j k l = eri k l i j := by
  simp only [eri, pdd, ← nsq_pt]; /-> ⊢ pS i j * pS k l * cb (pw i j + pw k l) (‖pt (pX i j) - pt (pX k l)‖ ^ 2) = pS k l * pS i j * cb (pw k l + pw i j) (‖pt (pX k l) - pt (pX i j)‖ ^ 2) -/ rw [norm_sub_rev, add_comm, mul_comm (pS i j)]
lemma eri_t (i j k l) : eri i j k l = eri j i k l := by simp only [← b_eri, mul_comm (b i _)]
lemma eri_u (i j k l) : eri i j k l = eri i j l k := by rw [eri_s, eri_t, eri_s]
lemma low_diag {B c h g} (e : Elements (N := 18) B c h g) {φ χ : Fin 18 → Orbital} (hφ : ∀ i, Trial (φ i)) (hχ : ∀ i, Trial (χ i))
    (d : Fin 18 → ℝ) (hs : ∀ i k, Matrix.diagonal d i k = sameSpin 13 i k * ∫ y, φ i y * χ k y) :
    B (slater 13 φ) (slater 13 χ) = c * ∏ i, d i + ∑ i, h (φ i) (χ i) * (∏ a, if a = i then 1 else d a) +
    (∑ i, ∑ j, (g (φ i * χ i) (φ j * χ j) - dl (i.val/13) (j.val/13) * g (φ i * χ j) (φ j * χ i)) * ∏ a, if a = i ∨ a = j then 1 else d a)/2 := by
  have ss (i : Fin 18) : sameSpin 13 i i = 1 := by simp [sameSpin]
  have s2 (i j : Fin 18) : sameSpin 13 i j * sameSpin 13 j i = dl (i.val/13) (j.val/13) := by
    simp only [sameSpin, dl_eq]; /-> ⊢ ((if ↑i < 13 ↔ ↑j < 13 then 1 else 0) * if ↑j < 13 ↔ ↑i < 13 then 1 else 0) = if ↑i / 13 = ↑j / 13 then 1 else 0 -/ split_ifs <;> first | omega | simp
  rw [e.lowdin hφ hχ hs, Matrix.det_diagonal]
  --> ⊢ c * ∏ i, d i + ∑ i, ∑ k, sameSpin 13 i k * h (φ i) (χ k) * cofactor (Matrix.diagonal d) i k + (∑ i, ∑ k, ∑ j, ∑ l, sameSpin 13 i k * sameSpin 13 j l * g (φ i * χ k) (φ j * χ l) * cofactor₂ (Matrix.diagonal d) i k j l) / 2 = …
  congr 2
  --> ⊢ ∑ i, ∑ k, sameSpin 13 i k * h (φ i) (χ k) * cofactor (Matrix.diagonal d) i k = ∑ i, h (φ i) (χ i) * ∏ a, if a = i then 1 else d a
  · simp [cof_diag, ss]
  --> ⊢ ∑ i, … = ∑ i, …
  · scg; rw [sum_comm]; scg
    --> x✝³ : Fin 18;  x✝² : x✝³ ∈ univ;  x✝¹ : Fin 18;  x✝ : x✝¹ ∈ univ
    --> ⊢ ∑ x, ∑ l, sameSpin 13 x✝³ x * sameSpin 13 x✝¹ l * g (φ x✝³ * χ x) (φ x✝¹ * χ l) * cofactor₂ (Matrix.diagonal d) x✝³ x x✝¹ l = (g (φ x✝³ * χ x✝³) (φ x✝¹ * χ x✝¹) - dl (↑x✝³ / 13) (↑x✝¹ / 13) * g (φ x✝³ * χ x✝¹) (φ x✝¹ * χ x✝³)) * ∏ a, if a = x✝³ ∨ a = x✝¹ then 1 else d a
    simp [cof2_diag, mul_sub, sum_sub_distrib, ss, s2, sub_mul]
theorem upper (H : Up.Facts) : quantity < EU := by
  obtain ⟨hp, hD, hx, hE, -⟩ := H
  --> hp : ∀ i < um, 0 < uW i i;  hD : ∀ d < ud, ∀ i < 18, uD d i < um ∧ uslot (uD d i) = i % 13
  --> hx : ∀ p < un, ∀ q < un, ua (ux p q) = p ∧ ub (ux p q) = q ∨ ua (ux p q) = q ∧ ub (ux p q) = p
  --> hE : ∑ d ∈ range ud, ∑ e ∈ range ud, uc d * uH d e * uc e < EU * ∑ d ∈ range ud, ∑ e ∈ range ud, uc d * uS d e * uc e
  have hb : ∀ p < un, Trial (b (uo+p)) := fun _ _ => b_trial _
  have O := orbitals_of_gramSchmidt (n := um) (U := uU) hb (fun p q => pS (uo+p) (uo+q)) uC uW (fun _ _ _ _ => b_S _ _)
    (fun j _ i h => by rw [uW, if_neg (by omega)]) (fun i p => by rw [uU]) hp
  --> O : Orbitals um (combine un (fun p => b (uo + p)) uU)
  have EM := elements_molecule 18 13 nuclei
  --> EM : Elements (form (molecule 18 13 nuclei)) (nuclearRepulsion nuclei) (form₁ fun y => -(List.map (fun n => n.1 / ‖y - n.2‖) nuclei).sum) fun ρ σ => ∫ (y : Space) (z : Space), ρ y * σ z / ‖y - z‖
  have h1 (i j) := EM.one_combine (U := uU) (V := uU) hb i j
  --> h1 : ∀ (i j : ℕ), form₁ (fun y => -(List.map (fun n => n.1 / ‖y - n.2‖) nuclei).sum) (combine un (fun p => b (uo + p)) uU i) (combine un (fun p => b (uo + p)) uU j) = ∑ p ∈ range un, ∑ q ∈ range un, uU i p * form₁ (fun y => -(List.map (fun n => n.1 / ‖y - n.2‖) nuclei).sum) (b (uo + p)) (b (uo + q)) * uU j q
  have h2 (i j k l) := EM.two_combine (U := uU) (V := uU) hb i j k l
  --> h2 : ∀ (i j k l : ℕ), ∫ (y : Space) (z : Space), (combine un (fun p => b (uo + p)) uU i * combine un (fun p => b (uo + p)) uU j) y * (combine un (fun p => b (uo + p)) uU k * combine un (fun p => b (uo + p)) uU l) z / ‖y - z‖ = ∑ p ∈ range un, ∑ q ∈ range un, ∑ r ∈ range un, ∑ s ∈ range un, (uU i p * uU j q * ∫ (y : Space) (z : Space), (b (uo + p) * b (uo + q)) y * (b (uo + r) * b (uo + s)) z / ‖y - z‖) * (uU k r * uU l s)
  generalize combine un _ uU = φ at O h1 h2
  --> φ : ℕ → Orbital;  O : Orbitals um φ;  h1 : ∀ (i j : ℕ), form₁ … (φ i) (φ j) = …
  --> h2 : ∀ (i j k l : ℕ), ∫ (y : Space) (z : Space), (φ i * φ j) y * (φ k * φ l) z / ‖y - z‖ = …
  have e1 (p q) : form₁ (fun y => -(nuclei.map fun n => n.1 / ‖y - n.2‖).sum) (b (uo+p)) (b (uo+q)) = uh0 p q := by
    simp only [nuc_eq, sum_nucleiOf]
    --> ⊢ form₁ (fun y => -∑ x ∈ range 6, nZ x / ‖y - !₂[nX x 0, nX x 1, nX x 2]‖) (b (uo + p)) (b (uo + q)) = uh0 p q
    rw [b_form (by fun_prop)]
    --> ⊢ pT (uo + p) (uo + q) + ∫ (x : Space), (-∑ x_1 ∈ range 6, nZ x_1 / ‖x - !₂[nX x_1 0, nX x_1 1, nX x_1 2]‖) * (b (uo + p) x * b (uo + q) x) = uh0 p q
    simp only [uh0, ← b_C, neg_mul, sum_mul, div_eq_mul_one_div (nZ _), mul_assoc, pt]
    --> ⊢ pT (uo + p) (uo + q) + ∫ (x : Space), -∑ x_1 ∈ range 6, nZ x_1 * (1 / … * (b (uo + p) x * b (uo + q) x)) = pT (uo + p) (uo + q) - ∑ x ∈ range 6, nZ x * ∫ (x_1 : Space), 1 / ‖x_1 - !₂[nX x 0, nX x 1, nX x 2]‖ * (b (uo + p) x_1 * b (uo + q) x_1)
    sint; /-> ⊢ pT (uo + p) (uo + q) + -∑ x ∈ range 6, nZ x * ∫ (a : Space), 1 / ‖a - !₂[nX x 0, nX x 1, nX x 2]‖ * (b (uo + p) a * b (uo + q) a) = … -/ ring
  simp only [e1] at h1
  --> h1 : ∀ (i j : ℕ), … = ∑ x ∈ range un, ∑ x_1 ∈ range un, uU i x * uh0 x x_1 * uU j x_1
  have g0 (x y) : ug0 (max x y) (min x y) = eri (uo+ua x) (uo+ub x) (uo+ua y) (uo+ub y) := by
    rcases le_total x y with h | h <;> simp [ug0, h]
    --> h : x ≤ y
    --> ⊢ eri (uo + ua y) (uo + ub y) (uo + ua x) (uo + ub x) = eri (uo + ua x) (uo + ub x) (uo + ua y) (uo + ub y)
    exact eri_s ..
  replace h2 (i j k l) : (∫ y, ∫ z, (φ i * φ j) y * (φ k * φ l) z / ‖y-z‖) = ug k l j i := by
    rw [h2]; simp only [Pi.mul_apply, b_eri, ug, ug3, ug2, ug1, g0, sum_mul]
    --> ⊢ ∑ x ∈ range un, ∑ x_1 ∈ range un, ∑ x_2 ∈ range un, ∑ x_3 ∈ range un, uU i x * uU j x_1 * eri (uo + x) (uo + x_1) (uo + x_2) (uo + x_3) * (uU k x_2 * uU l x_3) = ∑ x ∈ range un, ∑ x_1 ∈ range un, ∑ x_2 ∈ range un, ∑ i_1 ∈ range un, eri (uo + ua (ux x x_1)) (uo + ub (ux x x_1)) (uo + ua (ux x_2 i_1)) (uo + ub (ux x_2 i_1)) * uU l i_1 * uU k x_2 * uU j x_1 * uU i x
    refine sum_congr rfl fun p hp => sum_congr rfl fun q hq => sum_congr rfl fun r hr => sum_congr rfl fun s hs => ?_
    --> p : ℕ;  hp : p ∈ range un;  q : ℕ;  hq : q ∈ range un;  r : ℕ;  hr : r ∈ range un;  s : ℕ
    --> hs : s ∈ range un
    --> ⊢ uU i p * uU j q * eri (uo + p) (uo + q) (uo + r) (uo + s) * (uU k r * uU l s) = eri (uo + ua (ux p q)) (uo + ub (ux p q)) (uo + ua (ux r s)) (uo + ub (ux r s)) * uU l s * uU k r * uU j q * uU i p
    rw [mem_range] at *
    --> hp : p < un;  hq : q < un;  hr : r < un;  hs : s < un
    rcases hx p hp q hq with h | h <;> rcases hx r hr s hs with k | k <;> rw [h.1, h.2, k.1, k.2] <;>
      (try rw [eri_t (uo+q)]) <;> (try rw [eri_u _ _ (uo+s)]) <;> ring
  have T (d) (hd : d ∈ range ud) (i : Fin 18) : Trial (φ (uD d i)) := O.trial _ (hD d (mem_range.1 hd) i i.2).1
  have S (d) (hd : d ∈ range ud) (e) (he : e ∈ range ud) (i k : Fin 18) : Matrix.diagonal (fun i : Fin 18 => dl (uD d i) (uD e i)) i k =
      sameSpin 13 i k * ∫ y, φ (uD d i) y * φ (uD e k) y := by
    have A := hD d (mem_range.1 hd) i i.2; have B := hD e (mem_range.1 he) k k.2
    --> A : uD d ↑i < um ∧ uslot (uD d ↑i) = ↑i % 13;  B : uD e ↑k < um ∧ uslot (uD e ↑k) = ↑k % 13
    rw [O.overlap _ A.1 _ B.1, Matrix.diagonal_apply]
    --> ⊢ (if i = k then dl (uD d ↑i) (uD e ↑i) else 0) = sameSpin 13 i k * if uD d ↑i = uD e ↑k then 1 else 0
    by_cases h : i = k
    --> h : i = k
    · simp [h, sameSpin, dl_eq]
    --> h : ¬i = k
    · simp only [h, sameSpin, if_false]; split_ifs with u v <;> simp
      --> u : ↑i < 13 ↔ ↑k < 13;  v : uD d ↑i = uD e ↑k  ⊢ False
      rw [v] at A; /-> A : uD e ↑k < um ∧ uslot (uD e ↑k) = ↑i % 13 -/ omega
  have T' (d) (hd : d ∈ range ud) := trial_slater (up := 13) (T d hd)
  --> T' : ∀ d ∈ range ud, Trial (slater 13 fun i => φ (uD d ↑i))
  refine (regular_molecule 18 13 nuclei).groundEnergy_lt (φ := fun x => ∑ d ∈ range ud, uc d * slater 13 (fun i : Fin 18 => φ (uD d i)) x)
    ((smoothable_pauli 13).admits (Trial.sum _ fun d hd => (T' d hd).const_mul _) fun i j h k x => by
      --> i j : Fin 18;  h : i ≠ j;  k : ↑i < 13 ↔ ↑j < 13;  x : Fin 18 → Space
      --> ⊢ ∑ d ∈ range ud, uc d * slater 13 (fun i => φ (uD d ↑i)) (x ∘ ⇑(Equiv.swap i j)) = -∑ d ∈ range ud, uc d * slater 13 (fun i => φ (uD d ↑i)) x
      simp [pauli_slater _ i j h k x]) ?_
  --> ⊢ ((molecule 18 13 nuclei).energy fun x => ∑ d ∈ range ud, uc d * slater 13 (fun i => φ (uD d ↑i)) x) < EU * ∫ (x : Config 18), (∑ d ∈ range ud, uc d * slater 13 (fun i => φ (uD d ↑i)) x) ^ 2
  have := (elements_overlap (N := 18)).sums _ uc uc _ _ T' T'
  --> this : ∫ (x : Config 18), (fun x => ∑ i ∈ range ud, uc i * slater 13 (fun i_1 => φ (uD i ↑i_1)) x) x * (fun x => ∑ i ∈ range ud, uc i * slater 13 (fun i_1 => φ (uD i ↑i_1)) x) x = ∑ i ∈ range ud, ∑ j ∈ range ud, (uc i * ∫ (x : Config 18), slater 13 (fun i_1 => φ (uD i ↑i_1)) x * slater 13 (fun i => φ (uD j ↑i)) x) * uc j
  simp only [← sq] at this
  --> this : ∫ (x : Config 18), (∑ i ∈ range ud, …) ^ 2 = …
  rw [← form_self, EM.sums _ uc uc _ _ T' T', this]
  --> ⊢ ∑ i ∈ range ud, ∑ j ∈ range ud, uc i * form (molecule 18 13 nuclei) (slater 13 fun i_1 => φ (uD i ↑i_1)) (slater 13 fun i => φ (uD j ↑i)) * uc j < EU * ∑ i ∈ range ud, ∑ j ∈ range ud, (uc i * ∫ (x : Config 18), slater 13 (fun i_1 => φ (uD i ↑i_1)) x * slater 13 (fun i => φ (uD j ↑i)) x) * uc j
  refine lt_of_eq_of_lt ?_ (hE.trans_eq ?_)
  --> ⊢ … = ∑ d ∈ range ud, ∑ e ∈ range ud, uc d * uH d e * uc e
  · refine sum_congr rfl fun d hd => sum_congr rfl fun e he => ?_
    --> d : ℕ;  hd : d ∈ range ud;  e : ℕ;  he : e ∈ range ud
    --> ⊢ uc d * form (molecule 18 13 nuclei) (slater 13 fun i => φ (uD d ↑i)) (slater 13 fun i => φ (uD e ↑i)) * uc e = uc d * uH d e * uc e
    rw [low_diag EM (T d hd) (T e he) _ (S d hd e he), enuc_eq]
    simp only [h1, h2, uH, uS, urest, uh, sum_range (n := 18), prod_range (n := 18), Fin.val_inj, or_self, Nat.cast_one]
  --> ⊢ EU * ∑ d ∈ range ud, ∑ e ∈ range ud, uc d * uS d e * uc e = …
  · congr 1; refine sum_congr rfl fun d hd => sum_congr rfl fun e he => ?_
    --> d : ℕ;  hd : d ∈ range ud;  e : ℕ;  he : e ∈ range ud
    --> ⊢ uc d * uS d e * uc e = (uc d * ∫ (x : Config 18), slater 13 (fun i => φ (uD d ↑i)) x * slater 13 (fun i => φ (uD e ↑i)) x) * uc e
    rw [low_diag elements_overlap (T d hd) (T e he) _ (S d hd e he)]
    --> ⊢ uc d * uS d e * uc e = uc d * ((1 * ∏ i, dl (uD d ↑i) (uD e ↑i) + ∑ i, 0 (φ (uD d ↑i)) (φ (uD e ↑i)) * ∏ a, if a = i then 1 else dl (uD d ↑a) (uD e ↑a)) + (∑ i, ∑ j, (0 (φ (uD d ↑i) * φ (uD e ↑i)) (φ (uD d ↑j) * φ (uD e ↑j)) - dl (↑i / 13) (↑j / 13) * 0 (φ (uD d ↑i) * φ (uD e ↑j)) (φ (uD d ↑j) * φ (uD e ↑i))) * ∏ a, if a = i ∨ a = j then 1 else dl (uD d ↑a) (uD e ↑a)) / 2) * uc e
    simp [uS, prod_range]
end W
end
end

-- Module Yuk
def Yuk.Facts : Prop :=
  (((0 : ℕ) < (Numerics.«ym»)) ∧ (((0 : ℝ) < (Numerics.«yg» (0 : ℕ))) ∧ ((((Numerics.«yg» (0 : ℕ)) ^ (2 : ℕ)) ≤ (Numerics.«kap»)) ∧ ((Numerics.«yg» (Numerics.«ym»)) = (0 : ℝ))))) ∧
  (∀ «i» : ℕ, «i» < (Numerics.«ym») → ((0 : ℝ) ≤ ((Numerics.«yP» (Numerics.«yg» «i») (Numerics.«yg» («i» + (1 : ℕ))) (0 : ℕ)) + (∑ «k» ∈ Finset.range (8 : ℕ), (min (0 : ℝ) (Numerics.«yP» (Numerics.«yg» «i») (Numerics.«yg» («i» + (1 : ℕ))) («k» + (1 : ℕ)))))))) ∧
  True
section
noncomputable section
namespace W
open QM Real Finset Numerics
open scoped FourierTransform SchwartzMap
def fg (s : ℝ) (X ξ : Space) : ℂ := Complex.exp (-((π^2*s : ℝ) : ℂ) * ‖ξ‖^2 + (2*π*Complex.I) * (inner ℝ X ξ : ℝ))
lemma fg_I {s} (hs : 0 < s) (X) : Integrable (fg s X) :=
  GaussianFourier.integrable_cexp_neg_mul_sq_norm_add (by rw [Complex.ofReal_re]; positivity) _ _
lemma fg_int {s} (hs : 0 < s) (X) : ∫ ξ, fg s X ξ = cld s (‖X‖^2) := by
  unfold fg
  --> ⊢ ∫ (ξ : Space), Complex.exp (-↑(π ^ 2 * s) * ↑‖ξ‖ ^ 2 + 2 * ↑π * Complex.I * ↑(inner ℝ X ξ)) = ↑(cld s (‖X‖ ^ 2))
  rw [GaussianFourier.integral_cexp_neg_mul_sq_norm_add (by rw [Complex.ofReal_re]; /-> ⊢ 0 < π ^ 2 * s -/ positivity)]
  --> ⊢ (↑π / ↑(π ^ 2 * s)) ^ (↑(Module.finrank ℝ Space) / 2) * Complex.exp ((2 * ↑π * Complex.I) ^ 2 * ↑‖X‖ ^ 2 / (4 * ↑(π ^ 2 * s))) = ↑(cld s (‖X‖ ^ 2))
  have : (π/(π^2*s)) ^ (3/2 : ℝ) = (c15 (π*s))⁻¹ := by
    rw [show π/(π^2*s) = (π*s)⁻¹ by field_simp, inv_rpow (by positivity), show (3/2:ℝ) = 1+1/2 by norm_num, rpow_add (by positivity), rpow_one, ← sqrt_eq_rpow]; /-> ⊢ (π * s * √(π * s))⁻¹ = (c15 (π * s))⁻¹ -/ rfl
  rw [cld, div_eq_inv_mul (rexp _), ← this, Complex.ofReal_mul _ (rexp _), Complex.ofReal_cpow (by positivity)]
  --> ⊢ … = ↑(π / (π ^ 2 * s)) ^ ↑(3 / 2) * ↑(rexp (-‖X‖ ^ 2 / s))
  congr 1
  --> ⊢ (↑π / ↑(π ^ 2 * s)) ^ (↑(Module.finrank ℝ Space) / 2) = ↑(π / (π ^ 2 * s)) ^ ↑(3 / 2)
  · simp
  --> ⊢ Complex.exp ((2 * ↑π * Complex.I) ^ 2 * ↑‖X‖ ^ 2 / (4 * ↑(π ^ 2 * s))) = ↑(rexp (-‖X‖ ^ 2 / s))
  · have : (π : ℂ) ≠ 0 := by simp
    push_cast; congr 1; field_simp; rw [Complex.I_sq]; /-> ⊢ 2 ^ 2 * -1 * ↑‖X‖ ^ 2 / ↑s = -(↑‖X‖ ^ 2 * 4 / ↑s) -/ ring
lemma fg_F {s} (hs : 0 < s) (X x) : 𝓕 (fg s X) x = cl s X x := by
  rw [cl, norm_sub_rev, ← fg_int hs, Real.fourier_eq']; congr 1; ext ξ
  --> ξ : Space  ⊢ Complex.exp (↑(-2 * π * inner ℝ ξ x) * Complex.I) • fg s X ξ = fg s (X - x) ξ
  simp only [fg, smul_eq_mul, ← Complex.exp_add, inner_sub_left, real_inner_comm x]; congr 1; push_cast; /-> ⊢ -2 * ↑π * ↑(inner ℝ x ξ) * Complex.I + (-(↑π ^ 2 * ↑s) * ↑‖ξ‖ ^ 2 + 2 * ↑π * Complex.I * ↑(inner ℝ X ξ)) = -(↑π ^ 2 * ↑s) * ↑‖ξ‖ ^ 2 + 2 * ↑π * Complex.I * (↑(inner ℝ X ξ) - ↑(inner ℝ x ξ)) -/ ring
lemma fg_mul (s s' t X Y ξ) : (rexp (-t*(2*π^2*‖ξ‖^2)) : ℂ) * (fg s X ξ * (starRingEnd ℂ) (fg s' Y ξ)) = fg (s+s'+2*t) (X-Y) ξ := by
  simp only [fg, ← Complex.exp_conj, Complex.ofReal_exp, ← Complex.exp_add, inner_sub_left]; congr 1
  --> ⊢ ↑(-t * (2 * π ^ 2 * ‖ξ‖ ^ 2)) + (-↑(π ^ 2 * s) * ↑‖ξ‖ ^ 2 + 2 * ↑π * Complex.I * ↑(inner ℝ X ξ) + (starRingEnd ℂ) (-↑(π ^ 2 * s') * ↑‖ξ‖ ^ 2 + 2 * ↑π * Complex.I * ↑(inner ℝ Y ξ))) = -↑(π ^ 2 * (s + s' + 2 * t)) * ↑‖ξ‖ ^ 2 + 2 * ↑π * Complex.I * ↑(inner ℝ X ξ - inner ℝ Y ξ)
  simp [map_ofNat]; /-> ⊢ -(↑t * (2 * ↑π ^ 2 * ↑‖ξ‖ ^ 2)) + (-(↑π ^ 2 * ↑s * ↑‖ξ‖ ^ 2) + 2 * ↑π * Complex.I * ↑(inner ℝ X ξ) + (-(↑π ^ 2 * ↑s' * ↑‖ξ‖ ^ 2) + -(2 * ↑π * Complex.I * ↑(inner ℝ Y ξ)))) = -(↑π ^ 2 * (↑s + ↑s' + 2 * ↑t) * ↑‖ξ‖ ^ 2) + 2 * ↑π * Complex.I * (↑(inner ℝ X ξ) - ↑(inner ℝ Y ξ)) -/ ring
/-- The integral exists, and has this value. -/
def HI (f : Space → ℝ) (v : ℝ) : Prop := Integrable f ∧ ∫ x, f x = v
lemma HI.add {f g v w} (h : HI f v) (k : HI g w) : HI (fun x => f x + g x) (v+w) := ⟨h.1.add k.1, by rw [integral_add h.1 k.1, h.2, k.2]⟩
lemma HI.mul {f v} (h : HI f v) (c : ℝ) : HI (fun x => c * f x) (c*v) := ⟨h.1.const_mul c, by rw [integral_const_mul, h.2]⟩
lemma HI.sum {ι} (s : Finset ι) {f : ι → _} {v : ι → ℝ} (h : ∀ i, HI (f i) (v i)) : HI (fun x => ∑ i ∈ s, f i x) (∑ i ∈ s, v i) := …  -- left out, as it's much like another proof
lemma HI.le {f g v w} (h : HI f v) (k : HI g w) (l : ∀ x, f x ≤ g x) : v ≤ w := h.2 ▸ k.2 ▸ integral_mono h.1 k.1 l
lemma HI.re {f : Space → ℂ} {v : ℝ} (h : Integrable f) (k : ∫ x, f x = v) : HI (fun x => (f x).re) v :=
  ⟨h.re, by have := integral_re h; simpa [k] using this⟩
lemma four {u : Space → ℝ} (hu : Test u) : ∃ F : Space → ℂ, HI (fun ξ => ‖F ξ‖^2) (∫ x, u x * u x) ∧
    (∀ k, HI (fun ξ => (2*π*ξ k)^2 * ‖F ξ‖^2) (∫ x, pd (unit k) u x * pd (unit k) u x)) ∧
    ∀ s > 0, ∀ X, HI (fun ξ => (fg s X ξ * F ξ).re) (∫ x, cl s X x * u x) := by
  obtain ⟨U, hU⟩ : ∃ U : 𝓢(Space, ℂ), ⇑U = fun x => (u x : ℂ) :=
    ⟨(hu.compact.comp_left (g := Complex.ofRealCLM) (by simp)).toSchwartzMap (Complex.ofRealCLM.contDiff.comp hu.smooth), rfl⟩
  have P (V : 𝓢(Space, ℂ)) : HI (fun ξ => ‖𝓕 V ξ‖^2) (∫ x, ‖V x‖^2) :=
    ⟨((𝓕 V).memLp 2).integrable_norm_pow (p := 2) (by simp), V.integral_norm_sq_fourier⟩
  refine ⟨(𝓕 U : 𝓢(Space, ℂ)), by simpa [hU, sq] using P U, fun k => ?_, fun s hs X => ?_⟩
  --> k : Fin 3
  --> ⊢ HI (fun ξ => (2 * π * ξ.ofLp k) ^ 2 * ‖(𝓕 U) ξ‖ ^ 2) (∫ (x : Space), pd (unit k) u x * pd (unit k) u x)
  · convert P (LineDeriv.lineDerivOp (unit k) U) using 2 with ξ
    --> ξ : Space  ⊢ (2 * π * ξ.ofLp k) ^ 2 * ‖(𝓕 U) ξ‖ ^ 2 = ‖(𝓕 (LineDeriv.lineDerivOp (unit k) U)) ξ‖ ^ 2
    · rw [SchwartzMap.fourier_lineDerivOp_eq]
      --> ⊢ … = ‖((2 * ↑π * Complex.I) • (SchwartzMap.smulLeftCLM ℂ fun x => inner ℝ x (unit k)) (𝓕 U)) ξ‖ ^ 2
      have : (inner ℝ · (unit k)).HasTemperateGrowth := by fun_prop
      rw [SchwartzMap.smul_apply, SchwartzMap.smulLeftCLM_apply_apply this]
      --> ⊢ (2 * π * ξ.ofLp k) ^ 2 * ‖(𝓕 U) ξ‖ ^ 2 = ‖(2 * ↑π * Complex.I) • inner ℝ ξ (unit k) • (𝓕 U) ξ‖ ^ 2
      simp [mul_pow, unit, EuclideanSpace.inner_single_right]; /-> ⊢ 2 ^ 2 * π ^ 2 * ξ.ofLp k ^ 2 * ‖(𝓕 U) ξ‖ ^ 2 = 2 ^ 2 * π ^ 2 * (ξ.ofLp k ^ 2 * ‖(𝓕 U) ξ‖ ^ 2) -/ ring
    --> ⊢ (fun x => pd (unit k) u x * pd (unit k) u x) = fun x => ‖(LineDeriv.lineDerivOp (unit k) U) x‖ ^ 2
    · ext x
      --> x : Space  ⊢ pd (unit k) u x * pd (unit k) u x = ‖(LineDeriv.lineDerivOp (unit k) U) x‖ ^ 2
      have : HasFDerivAt (fun x => (u x : ℂ)) _ x := Complex.ofRealCLM.hasFDerivAt.comp x (hu.smooth.differentiable (by simp) x).hasFDerivAt
      --> this : HasFDerivAt (fun x => ↑(u x)) (Complex.ofRealCLM ∘SL fderiv ℝ u x) x
      rw [SchwartzMap.lineDerivOp_apply_eq_fderiv, hU, this.fderiv]; /-> ⊢ pd (unit k) u x * pd (unit k) u x = ‖(Complex.ofRealCLM ∘SL fderiv ℝ u x) (unit k)‖ ^ 2 -/ simp [pd, sq]
  --> s : ℝ;  hs : s > 0;  X : Space
  --> ⊢ HI (fun ξ => (fg s X ξ * (𝓕 U) ξ).re) (∫ (x : Space), cl s X x * u x)
  · refine HI.re ((fg_I hs X).mul_of_top_left ((𝓕 U).memLp ⊤)) ?_
    --> ⊢ ∫ (x : Space), fg s X x * (𝓕 U) x = ↑(∫ (x : Space), cl s X x * u x)
    have := VectorFourier.integral_fourierIntegral_smul_eq_flip (L := innerₗ Space) Real.continuous_fourierChar continuous_inner (fg_I hs X) (U.integrable (μ := volume))
    --> this : ∫ (ξ : Space), VectorFourier.fourierIntegral 𝐞 volume (innerₗ Space) (fg s X) ξ • U ξ ∂volume = ∫ (x : Space), fg s X x • VectorFourier.fourierIntegral 𝐞 volume (innerₗ Space).flip (⇑U) x ∂volume
    rw [flip_innerₗ] at this
    --> this : … = ∫ (x : Space), fg s X x • VectorFourier.fourierIntegral 𝐞 volume (innerₗ Space) (⇑U) x ∂volume
    refine this.symm.trans ?_
    --> ⊢ ∫ (ξ : Space), VectorFourier.fourierIntegral 𝐞 volume (innerₗ Space) (fg s X) ξ • U ξ ∂volume = ↑(∫ (x : Space), cl s X x * u x)
    rw [← integral_complex_ofReal]; congr 1; ext x
    --> x : Space
    --> ⊢ VectorFourier.fourierIntegral 𝐞 volume (innerₗ Space) (fg s X) x • U x = ↑(cl s X x * u x)
    change 𝓕 (fg s X) x * _ = _
    --> ⊢ 𝓕 (fg s X) x * U x = ↑(cl s X x * u x)
    simp [fg_F hs, hU]
lemma amgm {w p : ℝ} (hw : 0 ≤ w) (h : 1 ≤ w*p) (f u : ℝ) : 2*(f*u) ≤ w*(u*u) + p*(f*f) := by
  have : 0 < w := hw.lt_of_ne (by rintro rfl; /-> hw : 0 ≤ 0;  h : 1 ≤ 0 * p  ⊢ False -/ linarith)
  apply le_of_mul_le_mul_left _ this
  --> ⊢ w * (2 * (f * u)) ≤ w * (w * (u * u) + p * (f * f))
  nlinarith [sq_nonneg (w*u-f), mul_nonneg (sub_nonneg.2 h) (mul_self_nonneg f)]
lemma mbg {r₀ a : ℝ} {n} (c : ℝ) (ha : 0 ≤ a) : Minorant r₀ n (fun x => c * exp (-a*x^2)) (bg c a n) := by
  unfold bg; by_cases h : a = 0
  · intro r R x _ _ _ _ _; simp [h, -ite_pow]
  · simp only [if_neg h]; exact minorant_gaussian c ha
def A0 (u v : Space → ℝ) := form₁ (fun _ => kap) u v
lemma pY_comm (i j) : pY i j = pY j i := by
  simp only [pY, bd, ← nsq_pt]; /-> ⊢ bc i * bc j * ∑ x ∈ range yn, yc x * cld (bs i + bs j + 2 * |ya x|) (‖pt (bx i) - pt (bx j)‖ ^ 2) = bc j * bc i * ∑ x ∈ range yn, yc x * cld (bs j + bs i + 2 * |ya x|) (‖pt (bx j) - pt (bx i)‖ ^ 2) -/ rw [norm_sub_rev, add_comm (bs i), mul_comm (bc i)]
theorem yuk (H : Yuk.Facts) {ι} (s : Finset ι) (e : ι → ℕ) (c : ι → ℝ) {u} (hu : Trial u) :
    2 * ∑ i ∈ s, c i * ∫ x, b (e i) x * u x ≤ A0 u u + ∑ i ∈ s, ∑ j ∈ s, c i * pY (e i) (e j) * c j := by
  obtain ⟨U, hU⟩ := hu.exists_approximates
  --> U : ℕ → Space → ℝ;  hU : Approximates U u
  refine le_of_tendsto_of_tendsto' ((tendsto_finsetSum s fun i _ => (hU.value.integral_mul (V := b (e i)) (by fun_prop)).const_mul (c i)).const_mul 2)
    ((hU.tendsto_form₁ hU (v := fun _ => kap) (by fun_prop)).add_const _) fun n => ?_
  --> n : ℕ
  --> ⊢ 2 * ∑ c_1 ∈ s, c c_1 * ∫ (x : Space), b (e c_1) x * U n x ≤ form₁ (fun x => kap) (U n) (U n) + …
  have hu := hU.test n; generalize U n = u at hu
  --> hu✝ : Trial u✝;  hU : Approximates U u✝;  hu : Test u
  --> ⊢ 2 * ∑ c_1 ∈ s, c c_1 * ∫ (x : Space), b (e c_1) x * u x ≤ form₁ (fun x => kap) u u + …
  obtain ⟨⟨y1, y2, y3, y4⟩, y5, -⟩ := H
  --> y1 : 0 < ym;  y2 : 0 < yg 0;  y3 : yg 0 ^ 2 ≤ kap;  y4 : yg ym = 0
  --> y5 : ∀ i < ym, 0 ≤ yP (yg i) (yg (i + 1)) 0 + ∑ k ∈ range 8, min 0 (yP (yg i) (yg (i + 1)) (k + 1))
  have k0 : 0 < kap := lt_of_lt_of_le (by positivity) y3
  have Y (z : ℝ) (hz : 0 ≤ z) : 1 ≤ (z+kap) * ∑ t ∈ range yn, yc t * rexp (-|ya t| * z) := by
    have := ((minorant_power (n := 8) (-1) 2 y2).add (.sum (J := yn) fun t _ => mbg (yc t * rexp (|ya t| * kap)) (abs_nonneg (ya t)))).le
      (g := yg) (x := √(z+kap)) (B := 0) y5 y1 y2.le (by positivity) (le_sqrt_of_sq_le (by linarith)) (.inl y4)
    --> this : 0 ≤ -1 / √(z + kap) ^ 2 + ∑ j ∈ range yn, yc j * rexp (|ya j| * kap) * rexp (-|ya j| * √(z + kap) ^ 2)
    rw [sq_sqrt (by positivity), neg_div, le_neg_add_iff_le, div_le_iff₀' (by positivity)] at this
    --> this : 1 ≤ (z + kap) * ∑ j ∈ range yn, yc j * rexp (|ya j| * kap) * rexp (-|ya j| * (z + kap))
    refine this.trans_eq ?_; congr 1; scg; rw [mul_assoc, ← exp_add]; congr 2; /-> x✝ : x✝¹ ∈ range yn  ⊢ |ya x✝¹| * kap + -|ya x✝¹| * (z + kap) = -|ya x✝¹| * z -/ ring
  obtain ⟨F, f0, f1, f2⟩ := four hu
  --> F : Space → ℂ;  f0 : HI (fun ξ => ‖F ξ‖ ^ 2) (∫ (x : Space), u x * u x)
  --> f1 : ∀ (k : Fin 3), HI (fun ξ => (2 * π * ξ.ofLp k) ^ 2 * ‖F ξ‖ ^ 2) (∫ (x : Space), pd (unit k) u x * pd (unit k) u x)
  --> f2 : ∀ s > 0, ∀ (X : Space), HI (fun ξ => (fg s X ξ * F ξ).re) (∫ (x : Space), cl s X x * u x)
  have pos (i j t) : 0 < bs i + bs j + 2*|ya t| := by have := bs_pos i; have := bs_pos j; /-> this✝ : 0 < bs i;  this : 0 < bs j -/ positivity
  have := ((HI.sum s fun i => ((f2 _ (bs_pos (e i)) (pt (bx (e i)))).mul (c i * bc (e i)))).mul 2).le
    (((HI.sum univ fun k => (f1 k).mul (1/2)).add (f0.mul kap)).add (HI.sum s fun i => HI.sum s fun j => HI.sum (range yn) fun t =>
      (HI.re (fg_I (pos (e i) (e j) t) (pt (bx (e i)) - pt (bx (e j)))) (fg_int (pos _ _ _) _)).mul (c i * bc (e i) * c j * bc (e j) * yc t))) fun ξ => by
    --> ξ : Space
    --> ⊢ 2 * ∑ i ∈ s, c i * bc (e i) * (fg (bs (e i)) (pt (bx (e i))) ξ * F ξ).re ≤ ∑ i, 1 / 2 * ((2 * π * ξ.ofLp i) ^ 2 * ‖F ξ‖ ^ 2) + kap * ‖F ξ‖ ^ 2 + ∑ i ∈ s, ∑ i_1 ∈ s, ∑ i_2 ∈ range yn, c i * bc (e i) * c i_1 * bc (e i_1) * yc i_2 * (fg (bs (e i) + bs (e i_1) + 2 * |ya i_2|) (pt (bx (e i)) - pt (bx (e i_1))) ξ).re
    have A := amgm (by positivity) (Y (2*π^2*‖ξ‖^2) (by positivity))
    --> A : ∀ (f u : ℝ), 2 * (f * u) ≤ (2 * π ^ 2 * ‖ξ‖ ^ 2 + kap) * (u * u) + (∑ t ∈ range yn, yc t * rexp (-|ya t| * (2 * π ^ 2 * ‖ξ‖ ^ 2))) * (f * f)
    simp only [← fg_mul, Complex.re_ofReal_mul]
    --> ⊢ … ≤ ∑ x, 1 / 2 * ((2 * π * ξ.ofLp x) ^ 2 * ‖F ξ‖ ^ 2) + kap * ‖F ξ‖ ^ 2 + ∑ x ∈ s, ∑ x_1 ∈ s, ∑ x_2 ∈ range yn, c x * bc (e x) * c x_1 * bc (e x_1) * yc x_2 * (rexp (-|ya x_2| * (2 * π ^ 2 * ‖ξ‖ ^ 2)) * (fg (bs (e x)) (pt (bx (e x))) ξ * (starRingEnd ℂ) (fg (bs (e x_1)) (pt (bx (e x_1))) ξ)).re)
    refine le_of_eq_of_le ?_ ((add_le_add (A (∑ i ∈ s, c i * bc (e i) * (fg (bs (e i)) (pt (bx (e i))) ξ).re) (F ξ).re)
      (A (∑ i ∈ s, c i * bc (e i) * (fg (bs (e i)) (pt (bx (e i))) ξ).im) (-(F ξ).im))).trans_eq ?_)
    --> ⊢ … = 2 * ((∑ i ∈ s, c i * bc (e i) * (fg (bs (e i)) (pt (bx (e i))) ξ).re) * (F ξ).re) + 2 * ((∑ i ∈ s, c i * bc (e i) * (fg (bs (e i)) (pt (bx (e i))) ξ).im) * -(F ξ).im)
    · rw [← mul_add, sum_mul, sum_mul, ← sum_add_distrib]; congr 1; scg; rw [Complex.mul_re]; /-> x✝¹ : ι;  x✝ : x✝¹ ∈ s  ⊢ c x✝¹ * bc (e x✝¹) * ((fg (bs (e x✝¹)) (pt (bx (e x✝¹))) ξ).re * (F ξ).re - (fg (bs (e x✝¹)) (pt (bx (e x✝¹))) ξ).im * (F ξ).im) = c x✝¹ * bc (e x✝¹) * (fg (bs (e x✝¹)) (pt (bx (e x✝¹))) ξ).re * (F ξ).re + c x✝¹ * bc (e x✝¹) * (fg (bs (e x✝¹)) (pt (bx (e x✝¹))) ξ).im * -(F ξ).im -/ ring
    · rw [add_add_add_comm]; congr 1
      --> ⊢ (2 * π ^ 2 * ‖ξ‖ ^ 2 + kap) * ((F ξ).re * (F ξ).re) + (2 * π ^ 2 * ‖ξ‖ ^ 2 + kap) * (-(F ξ).im * -(F ξ).im) = …
      · simp only [nsq, Complex.sq_norm, Complex.normSq_apply, Fin.sum_univ_three, dd]; ring
      --> ⊢ (∑ t ∈ range yn, yc t * rexp (-|ya t| * (2 * π ^ 2 * ‖ξ‖ ^ 2))) * ((∑ i ∈ s, c i * bc (e i) * (fg (bs (e i)) (pt (bx (e i))) ξ).re) * ∑ i ∈ s, c i * bc (e i) * (fg (bs (e i)) (pt (bx (e i))) ξ).re) + (∑ t ∈ range yn, yc t * rexp (-|ya t| * (2 * π ^ 2 * ‖ξ‖ ^ 2))) * ((∑ i ∈ s, c i * bc (e i) * (fg (bs (e i)) (pt (bx (e i))) ξ).im) * ∑ i ∈ s, c i * bc (e i) * (fg (bs (e i)) (pt (bx (e i))) ξ).im) = …
      · rw [← mul_add, sum_mul_sum s, sum_mul_sum s, ← sum_add_distrib, mul_sum]; scg
        --> x✝¹ : ι;  x✝ : x✝¹ ∈ s  ⊢ (long)
        rw [← sum_add_distrib, mul_sum]; scg; rw [sum_mul]; scg
        --> x✝⁴ : x✝⁵ ∈ s;  x✝² : x✝³ ∈ s;  x✝ : x✝¹ ∈ range yn  ⊢ (long)
        simp only [Complex.mul_re, Complex.conj_re, Complex.conj_im]; ring
  --> this : 2 * ∑ i ∈ s, c i * bc (e i) * ∫ (x : Space), cl (bs (e i)) (pt (bx (e i))) x * u x ≤ ((∑ i, 1 / 2 * ∫ (x : Space), pd (unit i) u x * pd (unit i) u x) + kap * ∫ (x : Space), u x * u x) + ∑ i ∈ s, ∑ i_1 ∈ s, ∑ i_2 ∈ range yn, c i * bc (e i) * c i_1 * bc (e i_1) * yc i_2 * cld (bs (e i) + bs (e i_1) + 2 * |ya i_2|) (‖pt (bx (e i)) - pt (bx (e i_1))‖ ^ 2)
  rw [form₁_eq (by fun_prop) hu.trial hu.trial, integral_const_mul]
  --> ⊢ … ≤ (∑ k, (∫ (x : Space), pd (unit k) u x * pd (unit k) u x) / 2 + kap * ∫ (a : Space), u a * u a) + …
  refine le_of_eq_of_le ?_ (this.trans_eq ?_)
  --> ⊢ … = 2 * ∑ i ∈ s, c i * bc (e i) * ∫ (x : Space), cl (bs (e i)) (pt (bx (e i))) x * u x
  · simp only [b, mul_assoc, integral_const_mul]
  --> ⊢ ((∑ i, 1 / 2 * ∫ (x : Space), pd (unit i) u x * pd (unit i) u x) + kap * ∫ (x : Space), u x * u x) + ∑ i ∈ s, ∑ i_1 ∈ s, ∑ i_2 ∈ range yn, c i * bc (e i) * c i_1 * bc (e i_1) * yc i_2 * cld (bs (e i) + bs (e i_1) + 2 * |ya i_2|) (‖pt (bx (e i)) - pt (bx (e i_1))‖ ^ 2) = …
  · congr 1
    --> ⊢ … + kap * ∫ (x : Space), u x * u x = … + kap * ∫ (a : Space), u a * u a
    · congr 1; scg; /-> x✝¹ : Fin 3;  x✝ : x✝¹ ∈ univ  ⊢ 1 / 2 * ∫ (x : Space), pd (unit x✝¹) u x * pd (unit x✝¹) u x = (∫ (x : Space), pd (unit x✝¹) u x * pd (unit x✝¹) u x) / 2 -/ ring
    --> ⊢ ∑ i ∈ s, ∑ i_1 ∈ s, ∑ i_2 ∈ range yn, c i * bc (e i) * c i_1 * bc (e i_1) * yc i_2 * cld (bs (e i) + bs (e i_1) + 2 * |ya i_2|) (‖pt (bx (e i)) - pt (bx (e i_1))‖ ^ 2) = ∑ i ∈ s, ∑ j ∈ s, c i * pY (e i) (e j) * c j
    · scg; scg; simp only [pY, nsq_pt, bd, mul_sum, sum_mul]; scg; ring
end W
end
end

-- Module Rad
def Rad.Facts : Prop :=
  (((0 : ℝ) < (Numerics.«he»)) ∧ (∀ «A» : ℕ, «A» < (8 : ℕ) → (((0 : ℕ) < (Numerics.«mn» «A»)) ∧ (((Numerics.«mg» «A» (0 : ℕ)) = (0 : ℝ)) ∧ ((Numerics.«mg» «A» (Numerics.«mn» «A»)) = (0 : ℝ)))))) ∧
  (∀ «i» : ℕ, «i» < (Numerics.«mn» (7 : ℕ)) → ((-(0.000000001 : ℝ)) ≤ … (the rest restates the numerics in Lean)
section
noncomputable section
namespace W
open QM Real Finset Numerics
def scr (A : ℕ) (r : ℝ) : ℝ := ∑ x ∈ range 36, sc A x * exp (-|sa x| * r^2)
def wr (A : ℕ) (r : ℝ) : ℝ := rZ A * (1/r) - scr A r + wd A
def om (A : ℕ) (r : ℝ) : ℝ := ∑ t ∈ range (onn A), oc A t * exp (-|oa A t| * r^2)
lemma rZ_nn (A) : 0 ≤ rZ A := by unfold rZ nZ; /-> ⊢ 0 ≤ if A < 6 then if A = 0 then 5 else if A = 1 then 4 else if A = 5 then 1 else 3 else 1 -/ split_ifs <;> norm_num
lemma rad (H : Rad.Facts) {A} (hA : A < 7) {r} (hr : 0 < r) (f u : ℝ) : 2*(f*u) ≤ wr A r * (u*u) + om A r * (f*f) := by
  obtain ⟨⟨-, m⟩, h1, -, h2, h3, -⟩ := H
  --> m : ∀ A < 8, 0 < mn A ∧ mg A 0 = 0 ∧ mg A (mn A) = 0
  --> h1 : ∀ i < mn 7, -1e-9 ≤ lP (mg 7 i) (mg 7 (i + 1)) 0 + ∑ k ∈ range 8, min 0 (lP (mg 7 i) (mg 7 (i + 1)) (k + 1))
  --> h2 : ∀ A < 7, ∀ i < mn A, 0 ≤ rP A 1 0 (mg A i) (mg A (i + 1)) 0 + ∑ k ∈ range 8, min 0 (rP A 1 0 (mg A i) (mg A (i + 1)) (k + 1))
  --> h3 : ∀ A < 7, ∀ i < mn A, 1 ≤ rQ A (mg A i) (mg A (i + 1)) 0 + ∑ k ∈ range 8, min 0 (rQ A (mg A i) (mg A (i + 1)) (k + 1))
  obtain ⟨a1, a2, a3⟩ := m 7 (by omega)
  --> a1 : 0 < mn 7;  a2 : mg 7 0 = 0;  a3 : mg 7 (mn 7) = 0
  obtain ⟨b1, b2, b3⟩ := m A (by omega)
  --> b1 : 0 < mn A;  b2 : mg A 0 = 0;  b3 : mg A (mn A) = 0
  have L := ((minorant_poles (n := 8) 0 1 (by simp)).add (.sum (J := ln) fun t _ => mbg (-lc t) (abs_nonneg (la t)))).le
    (g := mg 7) h1 a1 a2.ge hr (by linarith) (.inl a3)
  --> L : -1e-9 ≤ 0 / r ^ 2 + 1 / r + ∑ j ∈ range ln, -lc j * rexp (-|la j| * r ^ 2)
  simp only [neg_mul (lc _), sum_neg_distrib, zero_div] at L
  --> L : -1e-9 ≤ 0 + 1 / r + -∑ x ∈ range ln, lc x * rexp (-|la x| * r ^ 2)
  let w (r : ℝ) := rZ A * ∑ t ∈ range ln, lc t * exp (-|la t| * r^2) + -scr A r + (wd A - rZ A * 0.000000001)
  have M (c a : ℝ) (ha : 0 ≤ a) : Minorant (mg A 0) 8 (fun r => c * exp (-a*r^2) * w r) (rP A c a) := by
    have := ((Minorant.sum (r₀ := mg A 0) (n := 8) (J := ln) fun t _ => mbg (c*(rZ A*lc t)) (add_nonneg ha (abs_nonneg (la t)))).add
      (.sum (J := 36) fun t _ => mbg (c * -sc A t) (add_nonneg ha (abs_nonneg (sa t))))).add (mbg (c*(wd A - rZ A*0.000000001)) ha)
    --> this : Minorant (mg A 0) 8 (fun x => ∑ j ∈ range ln, c * (rZ A * lc j) * rexp (-(a + |la j|) * x ^ 2) + ∑ j ∈ range 36, c * -sc A j * rexp (-(a + |sa j|) * x ^ 2) + c * (wd A - rZ A * 1e-9) * rexp (-a * x ^ 2)) fun r R k => ∑ j ∈ range ln, bg (c * (rZ A * lc j)) (a + |la j|) 8 r R k + ∑ j ∈ range 36, bg (c * -sc A j) (a + |sa j|) 8 r R k + bg (c * (wd A - rZ A * 1e-9)) a 8 r R k
    intro r R x q1 q2 q3 q4 q5
    --> hr : 0 < r✝;  L : -1e-9 ≤ 0 + 1 / r✝ + -∑ x ∈ range ln, lc x * rexp (-|la x| * r✝ ^ 2);  R x : ℝ
    --> q1 : 0 ≤ mg A 0;  q2 : mg A 0 ≤ r;  q3 : 0 < x;  q4 : r ≤ x;  q5 : r < R → x ≤ R
    --> ⊢ ∑ k ∈ range (8 + 1), rP A c a r R k * (if r < R then (x ^ 2 - r ^ 2) / (R ^ 2 - r ^ 2) else 0) ^ k ≤ … x
    refine (this r R x q1 q2 q3 q4 q5).trans_eq ?_
    --> ⊢ (fun x => ∑ j ∈ range ln, c * (rZ A * lc j) * rexp (-(a + |la j|) * x ^ 2) + ∑ j ∈ range 36, c * -sc A j * rexp (-(a + |sa j|) * x ^ 2) + c * (wd A - rZ A * 1e-9) * rexp (-a * x ^ 2)) x = …
    simp only [w, scr, mul_add, ← sum_neg_distrib, mul_sum, neg_add, add_mul, exp_add]
    --> ⊢ ∑ x_1 ∈ range ln, c * (rZ A * lc x_1) * (rexp (-a * x ^ 2) * rexp (-|la x_1| * x ^ 2)) + ∑ x_1 ∈ range 36, c * -sc A x_1 * (rexp (-a * x ^ 2) * rexp (-|sa x_1| * x ^ 2)) + … = ∑ i ∈ range ln, c * rexp (-a * x ^ 2) * (rZ A * (lc i * rexp (-|la i| * x ^ 2))) + ∑ i ∈ range 36, c * rexp (-a * x ^ 2) * -(sc A i * rexp (-|sa i| * x ^ 2)) + c * rexp (-a * x ^ 2) * (wd A - rZ A * 1e-9)
    congr 1
    --> ⊢ ∑ x_1 ∈ range ln, c * (rZ A * lc x_1) * (rexp (-a * x ^ 2) * rexp (-|la x_1| * x ^ 2)) + ∑ x_1 ∈ range 36, c * -sc A x_1 * (rexp (-a * x ^ 2) * rexp (-|sa x_1| * x ^ 2)) = ∑ i ∈ range ln, c * rexp (-a * x ^ 2) * (rZ A * (lc i * rexp (-|la i| * x ^ 2))) + ∑ i ∈ range 36, c * rexp (-a * x ^ 2) * -(sc A i * rexp (-|sa i| * x ^ 2))
    · congr 1 <;> scg <;> ring
    --> ⊢ c * (wd A - rZ A * 1e-9) * rexp (-a * x ^ 2) = c * rexp (-a * x ^ 2) * (wd A - rZ A * 1e-9)
    · ring
  have p1 := (M 1 0 le_rfl).le (h2 A hA) b1 b2.ge hr (by linarith) (.inl b3)
  --> p1 : 0 ≤ 1 * rexp (-0 * r ^ 2) * w r
  have p2 := (Minorant.sum (J := onn A) fun t _ => M (oc A t) _ (abs_nonneg (oa A t))).le (h3 A hA) b1 b2.ge hr (by linarith) (.inl b3)
  --> p2 : 1 ≤ ∑ j ∈ range (onn A), oc A j * rexp (-|oa A j| * r ^ 2) * w r
  rw [← sum_mul, mul_comm] at p2
  --> p2 : 1 ≤ w r * ∑ i ∈ range (onn A), oc A i * rexp (-|oa A i| * r ^ 2)
  refine (amgm (by simpa using p1) p2 f u).trans (add_le_add (mul_le_mul_of_nonneg_right ?_ (mul_self_nonneg _)) le_rfl)
  --> ⊢ w r ≤ wr A r
  have := mul_le_mul_of_nonneg_left L (rZ_nn A)
  --> this : rZ A * -1e-9 ≤ rZ A * (0 + 1 / r + -∑ x ∈ range ln, lc x * rexp (-|la x| * r ^ 2))
  simp only [w, wr]; /-> ⊢ rZ A * ∑ t ∈ range ln, lc t * rexp (-|la t| * r ^ 2) + -scr A r + (wd A - rZ A * 1e-9) ≤ rZ A * (1 / r) - scr A r + wd A -/ linarith
lemma rad_up (H : Rad.Facts) {r : ℝ} (hr : 0 < r) : 1/r ≤ he * (1/r^2) + ∑ t ∈ range hn, hc t * exp (-|ha t| * r^2) + hb := by
  obtain ⟨⟨e, m⟩, -, h1, -⟩ := H
  --> e : 0 < he;  m : ∀ A < 8, 0 < mn A ∧ mg A 0 = 0 ∧ mg A (mn A) = 0
  --> h1 : ∀ i < mn 7, -hb ≤ hP (mg 7 i) (mg 7 (i + 1)) 0 + ∑ k ∈ range 8, min 0 (hP (mg 7 i) (mg 7 (i + 1)) (k + 1))
  obtain ⟨a1, a2, a3⟩ := m 7 (by omega)
  --> a1 : 0 < mn 7;  a2 : mg 7 0 = 0;  a3 : mg 7 (mn 7) = 0
  have L := ((minorant_poles (n := 8) he (-1) (.inl e)).add (.sum (J := hn) fun t _ => mbg (hc t) (abs_nonneg (ha t)))).le
    (g := mg 7) h1 a1 a2.ge hr (by linarith) (.inl a3)
  --> L : -hb ≤ he / r ^ 2 + -1 / r + ∑ j ∈ range hn, hc j * rexp (-|ha j| * r ^ 2)
  linear_combination L
lemma scr_eq (A r) : scr A r = ∑ j ∈ range 4, wq A j * wK |ws j| (r^2) := by
  simp only [wK, mul_sum]; rw [← sum_range_div_mod]; scg
  --> x✝ : x✝¹ ∈ range (4 * 9)
  --> ⊢ sc A x✝¹ * rexp (-|sa x✝¹| * r ^ 2) = wq A (x✝¹ / 9) * (|wc (x✝¹ % 9)| * gg (rexp (wa (x✝¹ % 9))) |ws (x✝¹ / 9)| (r ^ 2))
  rw [abs_of_nonneg (a := sa _) (by unfold sa; positivity)]; simp only [sc, sa, gg]; /-> ⊢ wq A (x✝¹ / 9) * |wc (x✝¹ % 9)| / c15 (1 + rexp (wa (x✝¹ % 9)) * |ws (x✝¹ / 9)|) * rexp (-(rexp (wa (x✝¹ % 9)) / (1 + rexp (wa (x✝¹ % 9)) * |ws (x✝¹ / 9)|)) * r ^ 2) = wq A (x✝¹ / 9) * (|wc (x✝¹ % 9)| * (rexp (-rexp (wa (x✝¹ % 9)) * r ^ 2 / (1 + rexp (wa (x✝¹ % 9)) * |ws (x✝¹ / 9)|)) / c15 (1 + rexp (wa (x✝¹ % 9)) * |ws (x✝¹ / 9)|))) -/ ring_nf
lemma wK_pos : PosKernel fun x y : Space × ℝ => wK (|x.2|+|y.2|) (‖x.1-y.1‖^2) := by
  refine .sum fun t _ => .const_mul ?_ (abs_nonneg _)
  --> t : ℕ;  x✝ : t ∈ range 9  ⊢ PosKernel fun x y => gg (rexp (wa t)) (|x.2| + |y.2|) (‖x.1 - y.1‖ ^ 2)
  have ha := exp_pos (wa t); generalize exp (wa t) = a at ha
  --> a : ℝ;  ha : 0 < a  ⊢ PosKernel fun x y => gg a (|x.2| + |y.2|) (‖x.1 - y.1‖ ^ 2)
  have hc := c15_pos ha
  --> hc : 0 < c15 a
  convert (posKernel_cloud_overlap (X := Space × ℝ) Prod.fst (s := fun x => 1/(2*a)+|x.2|) (fun _ => by positivity)).const_mul (inv_pos.2 hc).le using 3 with x y
  --> x y : Space × ℝ
  --> ⊢ … = (c15 a)⁻¹ * (rexp (-‖x.1 - y.1‖ ^ 2 / (1 / (2 * a) + |x.2| + (1 / (2 * a) + |y.2|))) / √(1 / (2 * a) + |x.2| + (1 / (2 * a) + |y.2|)) ^ 3)
  rw [show 1/(2*a)+|x.2|+(1/(2*a)+|y.2|) = (1+a*(|x.2|+|y.2|))/a by field_simp; ring, c15_eq (by positivity), c15_div (by positivity)]
  --> ⊢ … = (c15 a)⁻¹ * (rexp (-‖x.1 - y.1‖ ^ 2 / ((1 + a * (|x.2| + |y.2|)) / a)) / (c15 (1 + a * (|x.2| + |y.2|)) / c15 a))
  simp only [gg]; /-> ⊢ rexp (-a * ‖x.1 - y.1‖ ^ 2 / (1 + a * (|x.2| + |y.2|))) / c15 (1 + a * (|x.2| + |y.2|)) = … -/ field_simp
def wn (A : ℕ) (x : Space) : ℝ := wr A ‖x - pt (nX A)‖
def vv (x : Space) : ℝ := ∑ A ∈ range 6, (wd A - wn A x)
@[fun_prop] lemma wr_wt (A) : Weight fun x : Space => wr A ‖x‖ := by
  have := fun a => wt_gauss a 0
  --> this : ∀ (a : ℝ), Weight fun x => rexp (-|a| * ‖x - 0‖ ^ 2)
  simp only [sub_zero] at this
  --> this : ∀ (a : ℝ), Weight fun x => rexp (-|a| * ‖x‖ ^ 2)
  have : Weight fun x : Space => scr A ‖x‖ := Weight.sum _ fun t _ => (this _).const_mul _
  unfold wr; /-> ⊢ Weight fun x => rZ A * (1 / ‖x‖) - scr A ‖x‖ + wd A -/ fun_prop
@[fun_prop] lemma om_wt (A) : Weight fun x : Space => om A ‖x‖ :=
  Weight.sum _ fun t _ => by simpa using (wt_gauss (oa A t) 0).const_mul (oc A t)
@[fun_prop] lemma wn_wt (A) : Weight (wn A) := (wr_wt A).comp (A := fun x => x - pt (nX A)) (by fun_prop)
@[fun_prop] lemma vv_wt : Weight vv := by unfold vv; /-> ⊢ Weight fun x => ∑ A ∈ range 6, (wd A - wn A x) -/ fun_prop
theorem ons (H : Rad.Facts) (x : Config 18) : Eons + ∑ i, vv (x i) + ∑ i, ∑ j ∈ Iio i, wr 6 ‖x i - x j‖ ≤ (molecule 18 13 nuclei).potential x := by
  obtain ⟨-, -, -, -, -, ⟨h0, h1⟩, -⟩ := H
  --> h0 : ws 0 = 0;  h1 : ∀ j < 4, wq 6 j = dl j 0
  have s6 (r) : scr 6 r = wK 0 (r^2) := by rw [scr_eq]; /-> ⊢ ∑ j ∈ range 4, wq 6 j * wK |ws j| (r ^ 2) = wK 0 (r ^ 2) -/ simp [sum_range_succ, h1, dl, h0]
  have O := wK_pos.onsager (fun i => (x i, 0)) (range 6 ×ˢ range 4) (fun a => wq a.1 a.2) (fun a => (pt (nX a.1), ws a.2))
  simp only [sum_product, abs_zero, zero_add, ← scr_eq, sub_self, norm_zero, nsq_pt, sum_sub_distrib, zero_pow two_ne_zero] at O
  --> O : ∑ x_1, ∑ x_2 ∈ range 6, scr x_2 ‖x x_1 - pt (nX x_2)‖ - ∑ x, wK 0 0 / 2 - (∑ x ∈ range 6, ∑ x_1 ∈ range 4, ∑ x_2 ∈ range 6, ∑ x_3 ∈ range 4, wq x x_1 * wK (|ws x_1| + |ws x_3|) (dd (nX x 0 - nX x_2 0) (nX x 1 - nX x_2 1) (nX x 2 - nX x_2 2)) * wq x_2 x_3) / 2 ≤ ∑ x_1, ∑ x_2 < x_1, wK 0 (‖x x_1 - x x_2‖ ^ 2)
  have v (y) : vv y = ∑ A ∈ range 6, scr A ‖y - pt (nX A)‖ - ∑ A ∈ range 6, nZ A / ‖y - pt (nX A)‖ := by
    rw [← sum_sub_distrib]; refine sum_congr rfl fun A h => ?_
    --> A : ℕ;  h : A ∈ range 6  ⊢ wd A - wn A y = scr A ‖y - pt (nX A)‖ - nZ A / ‖y - pt (nX A)‖
    simp only [wn, wr, rZ, if_pos (mem_range.1 h)]; /-> ⊢ wd A - (nZ A * (1 / ‖y - pt (nX A)‖) - scr A ‖y - pt (nX A)‖ + wd A) = … -/ ring
  have c : ∑ i : Fin 18, ∑ j ∈ Iio i, wd 6 = 153 * wd 6 := by
    simp only [sum_const, ← sum_smul, Fin.card_Iio]; rw [show ∑ i : Fin 18, i.val = 153 by decide]; /-> ⊢ 153 • wd 6 = 153 * wd 6 -/ simp
  simp only [molecule, enuc_eq, coulomb]
  --> ⊢ … ≤ ∑ i, (∑ j < i, 1 / ‖x i - x j‖ - (List.map (fun n => n.1 / ‖x i - n.2‖) nuclei).sum) + Enuc
  simp only [nuc_eq, sum_nucleiOf, v, wr, s6, sum_add_distrib, sum_sub_distrib, c, rZ, lt_irrefl, if_false, one_mul, Eons]
  simp only [pt, sum_const, card_univ, Fintype.card_fin, nsmul_eq_mul] at O ⊢
  --> O : ∑ x_1, ∑ x_2 ∈ range 6, scr x_2 ‖x x_1 - !₂[nX x_2 0, nX x_2 1, nX x_2 2]‖ - ↑18 * (wK 0 0 / 2) - … ≤ …
  --> ⊢ (long)
  push_cast at O; /-> O : … - 18 * (wK 0 0 / 2) - … ≤ …  ⊢ (long) -/ linarith
end W
end
end

-- Module Cr
def Cr.Facts : Prop :=
  (∀ «t» : ℕ, «t» < (2 : ℕ) → (((0 : ℕ) < (Numerics.«ztop» (30 : ℕ) «t» «t» ((1 : ℝ) / (4 : ℝ)) ((1 : ℝ) / (4 : ℝ)) ((1 : ℝ) / (4 : ℝ)) (1024 : ℝ))) ∧ ((Numerics.«zB» «t») ≤ (∑ «j» ∈ Finset.range Numerics.«zn», ((min (0 : ℝ) (Numerics.«zc» «t» «j»)) * (Real.exp … (the rest restates the numerics in Lean)
section
noncomputable section
namespace W
open QM Real Finset Numerics
def zf (t : ℕ) (x y z : ℝ) := ∑ j ∈ range zn, zc t j * exp (-za j * dd (x - zx j 0) (y - zx j 1) (z - zx j 2))
lemma ax1 {d u h : ℝ} (k : |u-d| ≤ h) : max 0 (|d|-h) * max 0 (|d|-h) ≤ u*u ∧ u*u ≤ (|d|+h)*(|d|+h) ∧ d*d/2 - h*h ≤ u*u := by
  have := abs_le.1 ((abs_abs_sub_abs_le_abs_sub u d).trans k)
  --> this : -h ≤ |u| - |d| ∧ |u| - |d| ≤ h
  refine ⟨?_, ?_, ?_⟩
  --> ⊢ max 0 (|d| - h) * max 0 (|d| - h) ≤ u * u
  · rw [← abs_mul_abs_self u]; /-> ⊢ max 0 (|d| - h) * max 0 (|d| - h) ≤ |u| * |u| -/ exact mul_self_le_mul_self (le_max_left _ _) (max_le (abs_nonneg _) (by linarith))
  --> ⊢ u * u ≤ (|d| + h) * (|d| + h)
  · rw [← abs_mul_abs_self u]; /-> ⊢ |u| * |u| ≤ (|d| + h) * (|d| + h) -/ exact mul_self_le_mul_self (abs_nonneg _) (by linarith)
  --> ⊢ d * d / 2 - h * h ≤ u * u
  · have := mul_self_le_mul_self (abs_nonneg _) k; rw [abs_mul_abs_self] at this; /-> this : (u - d) * (u - d) ≤ h * h -/ linarith [sq_nonneg (2*u-d)]
lemma tang (x y : ℝ) : exp x * (y-x+1) ≤ exp y := by
  simpa [← exp_add] using mul_le_mul_of_nonneg_left (add_one_le_exp (y-x)) (exp_pos x).le
lemma farb {c u v : ℝ} (h : u ≤ v) : min 0 c * exp v ≤ c * exp u :=
  (mul_le_mul_of_nonpos_left (exp_le_exp.2 h) (min_le_left _ _)).trans (mul_le_mul_of_nonneg_right (min_le_right _ _) (exp_pos _).le)
lemma chord {c a l t H : ℝ} (hc : c ≤ 0) (h1 : l ≤ t) (h2 : t ≤ H) : c*exp (-a*l) + (c*exp (-a*H) - c*exp (-a*l))/(H-l)*(t-l) ≤ c*exp (-a*t) := by
  rcases h1.eq_or_lt with rfl | h; /-> h1 : l ≤ l;  h2 : l ≤ H  ⊢ c * rexp (-a * l) + (c * rexp (-a * H) - c * rexp (-a * l)) / (H - l) * (l - l) ≤ c * rexp (-a * l) -/ simp
  --> h : l < t
  rw [← le_sub_iff_add_le', div_mul_eq_mul_div, div_le_iff₀ (by linarith)]
  --> ⊢ (c * rexp (-a * H) - c * rexp (-a * l)) * (t - l) ≤ (c * rexp (-a * t) - c * rexp (-a * l)) * (H - l)
  have := mul_le_mul_of_nonpos_left (add_le_add (mul_le_mul_of_nonneg_left (tang (-a*t) (-a*l)) (sub_nonneg.2 h2)) (mul_le_mul_of_nonneg_left (tang (-a*t) (-a*H)) (sub_nonneg.2 h1))) hc
  --> this : c * ((H - t) * rexp (-a * l) + (t - l) * rexp (-a * H)) ≤ c * ((H - t) * (rexp (-a * t) * (-a * l - -a * t + 1)) + (t - l) * (rexp (-a * t) * (-a * H - -a * t + 1)))
  linarith
lemma zline (c a p q r : ℝ) {x y z h X Y Z : ℝ} (hx : |X-x| ≤ h) (hy : |Y-y| ≤ h) (hz : |Z-z| ≤ h) (L) (hL : L = zL c (x-p) (y-q) (z-r) h) :
    c * exp (-a*L) + zS c a (c * exp (-a*L)) L (x-p) (y-q) (z-r) h * (dd (X-p) (Y-q) (Z-r) - L) ≤ c * exp (-a * dd (X-p) (Y-q) (Z-r)) := by
  obtain ⟨a1,a2,-⟩ := ax1 (d := x-p) (u := X-p) (h := h) (by simpa)
  --> a1 : max 0 (|x - p| - h) * max 0 (|x - p| - h) ≤ (X - p) * (X - p)
  --> a2 : (X - p) * (X - p) ≤ (|x - p| + h) * (|x - p| + h)
  obtain ⟨b1,b2,-⟩ := ax1 (d := y-q) (u := Y-q) (h := h) (by simpa)
  --> b1 : max 0 (|y - q| - h) * max 0 (|y - q| - h) ≤ (Y - q) * (Y - q)
  --> b2 : (Y - q) * (Y - q) ≤ (|y - q| + h) * (|y - q| + h)
  obtain ⟨c1,c2,-⟩ := ax1 (d := z-r) (u := Z-r) (h := h) (by simpa)
  --> c1 : max 0 (|z - r| - h) * max 0 (|z - r| - h) ≤ (Z - r) * (Z - r)
  --> c2 : (Z - r) * (Z - r) ≤ (|z - r| + h) * (|z - r| + h)
  unfold zS; split_ifs with k
  --> k : 0 < c  ⊢ c * rexp (-a * L) + -a * (c * rexp (-a * L)) * (dd (X - p) (Y - q) (Z - r) - L) ≤ …
  · linarith [mul_le_mul_of_nonneg_left (tang (-a * L) (-a * dd (X-p) (Y-q) (Z-r))) k.le]
  --> k : ¬0 < c
  --> ⊢ c * rexp (-a * L) + zch c a (c * rexp (-a * L)) L (zhi (x - p) (y - q) (z - r) h) * (dd (X - p) (Y - q) (Z - r) - L) ≤ …
  · rw [zL, if_neg k] at hL; subst hL
    --> ⊢ c * rexp (-a * zlo (x - p) (y - q) (z - r) h) + zch c a (c * rexp (-a * zlo (x - p) (y - q) (z - r) h)) (zlo (x - p) (y - q) (z - r) h) (zhi (x - p) (y - q) (z - r) h) * (dd (X - p) (Y - q) (Z - r) - zlo (x - p) (y - q) (z - r) h) ≤ …
    exact chord (not_lt.1 k) (add_le_add (add_le_add a1 b1) c1) (add_le_add (add_le_add a2 b2) c2)
def zt (t j : ℕ) (x y z : ℝ) := zc t j * exp (-za j * dd (x - zx j 0) (y - zx j 1) (z - zx j 2))
lemma zlow_le (b A s p q r) {x y z h X Y Z : ℝ} (hx : |X-x| ≤ h) (hy : |Y-y| ≤ h) (hz : |Z-z| ≤ h) :
    zlow b A s p q r x y z h ≤ A + s * dd X Y Z - (p*(2*X) + q*(2*Y) + r*(2*Z)) + ∑ j ∈ range (kr b zn), zt (kt b) (ki b j) X Y Z := by
  unfold zlow; extract_lets n U0 U1 U2 L V S
  --> n : ℕ;  U0 U1 U2 L V S : ℕ → ℝ
  --> ⊢ A + s * dd x y z - 2 * (p * x + q * y + r * z) + ∑ j ∈ range n, (V j + S j * (dd (U0 j) (U1 j) (U2 j) - L j)) + min 0 (s + ∑ j ∈ range n, S j) * (3 * h * h) - 2 * h * (|s * x - p + ∑ j ∈ range n, S j * U0 j| + |s * y - q + ∑ j ∈ range n, S j * U1 j| + |s * z - r + ∑ j ∈ range n, S j * U2 j|) ≤ …
  have key (j) : V j + S j * (dd (X-zx (ki b j) 0) (Y-zx (ki b j) 1) (Z-zx (ki b j) 2) - L j) ≤ zt (kt b) (ki b j) X Y Z := zline _ _ _ _ _ hx hy hz _ rfl
  clear_value S V L
  have B {u : ℝ} (k : |u| ≤ h) (g s : ℝ) : min 0 s * (h*h) - 2*h*|g| ≤ s*(u*u) + g*(2*u) := by
    have a := mul_self_le_mul_self (abs_nonneg _) k; rw [abs_mul_abs_self] at a
    --> a : u * u ≤ h * h
    linarith [mul_le_mul_of_nonpos_left a (min_le_left 0 s), mul_le_mul_of_nonneg_right (min_le_right 0 s) (mul_self_nonneg u),
      neg_abs_le (g*u), abs_mul g u, mul_le_mul_of_nonneg_left k (abs_nonneg g)]
  have K : ∑ j ∈ range n, (V j + S j * (dd (U0 j) (U1 j) (U2 j) - L j)) + (∑ j ∈ range n, S j) * dd (X-x) (Y-y) (Z-z) + (∑ j ∈ range n, S j * U0 j) * (2*(X-x)) +
      (∑ j ∈ range n, S j * U1 j) * (2*(Y-y)) + (∑ j ∈ range n, S j * U2 j) * (2*(Z-z)) ≤ ∑ j ∈ range (kr b zn), zt (kt b) (ki b j) X Y Z := by
    simp only [sum_mul, ← sum_add_distrib]; refine sum_le_sum fun j _ => le_of_eq_of_le ?_ (key j); simp only [dd, U0, U1, U2]; /-> j : ℕ;  x✝ : j ∈ range n  ⊢ (long) -/ ring
  simp only [dd] at K ⊢
  --> K : ∑ j ∈ range n, (V j + S j * (U0 j * U0 j + U1 j * U1 j + U2 j * U2 j - L j)) + (∑ j ∈ range n, S j) * ((X - x) * (X - x) + (Y - y) * (Y - y) + (Z - z) * (Z - z)) + … + … + … ≤ …
  --> ⊢ A + s * (x * x + y * y + z * z) - 2 * (p * x + q * y + r * z) + ∑ j ∈ range n, (V j + S j * (U0 j * U0 j + U1 j * U1 j + U2 j * U2 j - L j)) + … - … ≤ A + s * (X * X + Y * Y + Z * Z) - … + …
  linarith [B hx (s*x-p + ∑ j ∈ range n, S j * U0 j) (s + ∑ j ∈ range n, S j), B hy (s*y-q + ∑ j ∈ range n, S j * U1 j) (s + ∑ j ∈ range n, S j), B hz (s*z-r + ∑ j ∈ range n, S j * U2 j) (s + ∑ j ∈ range n, S j)]
lemma oct {x y z h X Y Z : ℝ} (hx : |X-x| ≤ h) (hy : |Y-y| ≤ h) (hz : |Z-z| ≤ h) : ∃ i ∈ range 8,
    |X-(x+h*((i/4:ℕ)-1/2))| ≤ h/2 ∧ |Y-(y+h*((i/2%2:ℕ)-1/2))| ≤ h/2 ∧ |Z-(z+h*((i%2:ℕ)-1/2))| ≤ h/2 := by
  have s {X x : ℝ} (k : |X-x| ≤ h) : ∃ i : ℕ, i < 2 ∧ |X-(x+h*(i-1/2))| ≤ h/2 := by
    rw [abs_le] at k
    --> k : -h ≤ X - x ∧ X - x ≤ h
    rcases le_total X x with l | l <;> [use 0; use 1] <;> refine ⟨by omega, abs_le.2 ⟨?_, ?_⟩⟩ <;> push_cast <;> linarith
  obtain ⟨a, _, ha⟩ := s hx; obtain ⟨b, _, hb⟩ := s hy; obtain ⟨c, _, hc⟩ := s hz
  --> a : ℕ;  left✝² : a < 2;  ha : |X - (x + h * (↑a - 1 / 2))| ≤ h / 2;  b : ℕ;  left✝¹ : b < 2
  --> hb : |Y - (y + h * (↑b - 1 / 2))| ≤ h / 2;  c : ℕ;  left✝ : c < 2
  --> hc : |Z - (z + h * (↑c - 1 / 2))| ≤ h / 2
  refine ⟨4*a+2*b+c, mem_range.2 (by omega), ?_, ?_, ?_⟩
  --> ⊢ |X - (x + h * (↑((4 * a + 2 * b + c) / 4) - 1 / 2))| ≤ h / 2
  · rwa [show (4*a+2*b+c)/4 = a by omega]
  --> ⊢ |Y - (y + h * (↑((4 * a + 2 * b + c) / 2 % 2) - 1 / 2))| ≤ h / 2
  · rwa [show (4*a+2*b+c)/2%2 = b by omega]
  --> ⊢ |Z - (z + h * (↑((4 * a + 2 * b + c) % 2) - 1 / 2))| ≤ h / 2
  · rwa [show (4*a+2*b+c)%2 = c by omega]
lemma zok_le {b n A s p q r} {X Y Z : ℝ} : ∀ x y z h, 0 < zok n b A s p q r x y z h → |X-x| ≤ h → |Y-y| ≤ h → |Z-z| ≤ h →
    zB (kt b) ≤ A + s * dd X Y Z - (p*(2*X) + q*(2*Y) + r*(2*Z)) + ∑ j ∈ range (kr b zn), zt (kt b) (ki b j) X Y Z := by
  induction n with
  --> ⊢ ∀ (x y z h : ℝ), 0 < zok 0 b A s p q r x y z h → …
  | zero => intro x y z h k; rw [zok] at k; /-> x y z h : ℝ;  k : 0 < if 0 = 0 then 0 else if zB (kt b) < zlow b A s p q r x y z h then 1 else ∏ i ∈ range 8, zok (0 - 1) b A s p q r (x + h * (↑(i / 4) - 1 / 2)) (y + h * (↑(i / 2 % 2) - 1 / 2)) (z + h * (↑(i % 2) - 1 / 2)) (h / 2) -/ simp at k
  | succ n ih =>
    --> ih : ∀ (x y z h : ℝ), 0 < zok n b A s p q r x y z h → |X - x| ≤ h → |Y - y| ≤ h → |Z - z| ≤ h → zB (kt b) ≤ A + s * dd X Y Z - (p * (2 * X) + q * (2 * Y) + r * (2 * Z)) + ∑ j ∈ range (kr b zn), zt (kt b) (ki b j) X Y Z
    --> ⊢ ∀ (x y z h : ℝ), 0 < zok (n + 1) b A s p q r x y z h → …
    intro x y z h k hx hy hz
    --> x y z h : ℝ;  k : 0 < zok (n + 1) b A s p q r x y z h;  hx : |X - x| ≤ h;  hy : |Y - y| ≤ h
    --> hz : |Z - z| ≤ h
    rw [zok, if_neg (by omega)] at k; split_ifs at k with l
    --> l : zB (kt b) < zlow b A s p q r x y z h;  k : 0 < 1
    · exact l.le.trans (zlow_le _ _ _ _ _ _ hx hy hz)
    --> l : ¬zB (kt b) < zlow b A s p q r x y z h
    --> k : 0 < ∏ i ∈ range 8, zok (n + 1 - 1) b A s p q r (x + h * (↑(i / 4) - 1 / 2)) (y + h * (↑(i / 2 % 2) - 1 / 2)) (z + h * (↑(i % 2) - 1 / 2)) (h / 2)
    obtain ⟨i, hi, a, c, d⟩ := oct hx hy hz
    --> i : ℕ;  hi : i ∈ range 8;  a : |X - (x + h * (↑(i / 4) - 1 / 2))| ≤ h / 2
    --> c : |Y - (y + h * (↑(i / 2 % 2) - 1 / 2))| ≤ h / 2;  d : |Z - (z + h * (↑(i % 2) - 1 / 2))| ≤ h / 2
    exact ih _ _ _ _ (Nat.pos_of_ne_zero (prod_ne_zero_iff.1 k.ne' i hi)) a c d
lemma zblk_le (H : Cr.Facts) {b} (hb : b < kn) {X Y Z : ℝ} (hx : |X-kx b 0| ≤ kx b 3) (hy : |Y-kx b 1| ≤ kx b 3) (hz : |Z-kx b 2| ≤ kx b 3) : zB (kt b) ≤ zf (kt b) X Y Z := by
  obtain ⟨k, h1, h2⟩ := H.2.2.2.2.1 b hb
  --> k : 0 < zblk b;  h1 : ∀ k < kr b zn, ki b k < zn ∧ kf b (ki b k) = 1 ∧ kr b (ki b k) = k
  --> h2 : ∀ j < zn, kf b j = 0 ∨ kr b j < kr b zn ∧ ki b (kr b j) = j
  unfold zblk at k; extract_lets L V S at k
  --> L V S : ℕ → ℝ
  --> k : 0 < zok 30 b (∑ j ∈ range zn, (V j + S j * (dd (zx j 0) (zx j 1) (zx j 2) - L j))) (∑ j ∈ range zn, S j) (∑ j ∈ range zn, S j * zx j 0) (∑ j ∈ range zn, S j * zx j 1) (∑ j ∈ range zn, S j * zx j 2) (kx b 0) (kx b 1) (kx b 2) (kx b 3)
  refine (zok_le _ _ _ _ k hx hy hz).trans ?_
  --> ⊢ ∑ j ∈ range zn, (V j + S j * (dd (zx j 0) (zx j 1) (zx j 2) - L j)) + (∑ j ∈ range zn, S j) * dd X Y Z - ((∑ j ∈ range zn, S j * zx j 0) * (2 * X) + (∑ j ∈ range zn, S j * zx j 1) * (2 * Y) + (∑ j ∈ range zn, S j * zx j 2) * (2 * Z)) + ∑ j ∈ range (kr b zn), zt (kt b) (ki b j) X Y Z ≤ zf (kt b) X Y Z
  have : ∑ j ∈ range (kr b zn), zt (kt b) (ki b j) X Y Z = ∑ j ∈ range zn with kf b j = 1, zt (kt b) j X Y Z := by
    refine sum_nbij' (ki b) (kr b) ?_ ?_ ?_ ?_ (fun _ _ => rfl) <;> simp only [mem_filter, mem_range] <;> intro a h
    --> a : ℕ;  h : a < kr b zn  ⊢ ki b a < zn ∧ kf b (ki b a) = 1
    · exact ⟨(h1 a h).1, (h1 a h).2.1⟩
    --> a : ℕ;  h : a < zn ∧ kf b a = 1  ⊢ kr b a < kr b zn
    · have := h2 a h.1; /-> this : kf b a = 0 ∨ kr b a < kr b zn ∧ ki b (kr b a) = a -/ omega
    --> a : ℕ;  h : a < kr b zn  ⊢ kr b (ki b a) = a
    · exact (h1 a h).2.2
    --> a : ℕ;  h : a < zn ∧ kf b a = 1  ⊢ ki b (kr b a) = a
    · have := h2 a h.1; omega
  rw [this, sum_filter]; simp only [sum_mul, ← sum_add_distrib, ← sum_sub_distrib]; refine sum_le_sum fun j _ => ?_
  --> j : ℕ;  x✝ : j ∈ range zn
  --> ⊢ (V j + … + S j * dd X Y Z - (S j * zx j 0 * (2 * X) + S j * zx j 1 * (2 * Y) + S j * zx j 2 * (2 * Z)) + if kf b j = 1 then zt (kt b) j X Y Z else 0) ≤ zc (kt b) j * rexp (-za j * dd (X - zx j 0) (Y - zx j 1) (Z - zx j 2))
  by_cases f : kf b j = 1
  --> f : kf b j = 1
  · simp [S, V, f, zt]
  --> f : ¬kf b j = 1
  · refine le_of_eq_of_le ?_ (zline _ _ _ _ _ hx hy hz (L j) rfl)
    --> ⊢ … = zc (kt b) j * rexp (-za j * L j) + zS (zc (kt b) j) (za j) (zc (kt b) j * rexp (-za j * L j)) (L j) (kx b 0 - zx j 0) (kx b 1 - zx j 1) (kx b 2 - zx j 2) (kx b 3) * (… - L j)
    simp only [S, V, if_neg f, dd]; ring
lemma ztop_le (H : Cr.Facts) (t n) {X Y Z : ℝ} : ∀ m x y z h, 0 < ztop n t m x y z h → |X-x| ≤ h → |Y-y| ≤ h → |Z-z| ≤ h → zB t ≤ zf t X Y Z := by
  induction n with
  --> ⊢ ∀ (m : ℕ) (x y z h : ℝ), 0 < ztop 0 t m x y z h → |X - x| ≤ h → |Y - y| ≤ h → |Z - z| ≤ h → zB t ≤ zf t X Y Z
  | zero => intro m x y z h k; rw [ztop] at k; /-> m : ℕ;  x y z h : ℝ;  k : 0 < if 0 = 0 then 0 else if kid m < kn ∧ kt (kid m) = t ∧ kx (kid m) 0 = x ∧ kx (kid m) 1 = y ∧ kx (kid m) 2 = z ∧ kx (kid m) 3 = h then 1 else ∏ i ∈ range 8, ztop (0 - 1) t (kch m + i) (x + h * (↑(i / 4) - 1 / 2)) (y + h * (↑(i / 2 % 2) - 1 / 2)) (z + h * (↑(i % 2) - 1 / 2)) (h / 2) -/ simp at k
  | succ n ih =>
    --> ih : ∀ (m : ℕ) (x y z h : ℝ), 0 < ztop n t m x y z h → |X - x| ≤ h → |Y - y| ≤ h → |Z - z| ≤ h → zB t ≤ zf t X Y Z
    --> ⊢ ∀ (m : ℕ) (x y z h : ℝ), 0 < ztop (n + 1) t m x y z h → …
    intro m x y z h k hx hy hz
    --> m : ℕ;  x y z h : ℝ;  k : 0 < ztop (n + 1) t m x y z h;  hx : |X - x| ≤ h;  hy : |Y - y| ≤ h
    --> hz : |Z - z| ≤ h
    rw [ztop, if_neg (by omega)] at k; split_ifs at k with l
    --> l : kid m < kn ∧ kt (kid m) = t ∧ kx (kid m) 0 = x ∧ kx (kid m) 1 = y ∧ kx (kid m) 2 = z ∧ kx (kid m) 3 = h
    --> k : 0 < 1
    · obtain ⟨l, rfl, rfl, rfl, rfl, rfl⟩ := l; /-> l : kid m < kn;  ih : ∀ (m_1 : ℕ) (x y z h : ℝ), 0 < ztop n (kt (kid m)) m_1 x y z h → |X - x| ≤ h → |Y - y| ≤ h → |Z - z| ≤ h → zB (kt (kid m)) ≤ zf (kt (kid m)) X Y Z;  hx : |X - kx (kid m) 0| ≤ kx (kid m) 3;  hy : |Y - kx (kid m) 1| ≤ kx (kid m) 3;  hz : |Z - kx (kid m) 2| ≤ kx (kid m) 3  ⊢ zB (kt (kid m)) ≤ zf (kt (kid m)) X Y Z -/ exact zblk_le H l hx hy hz
    --> l : ¬(kid m < kn ∧ kt (kid m) = t ∧ kx (kid m) 0 = x ∧ kx (kid m) 1 = y ∧ kx (kid m) 2 = z ∧ kx (kid m) 3 = h)
    --> k : 0 < ∏ i ∈ range 8, ztop (n + 1 - 1) t (kch m + i) (x + h * (↑(i / 4) - 1 / 2)) (y + h * (↑(i / 2 % 2) - 1 / 2)) (z + h * (↑(i % 2) - 1 / 2)) (h / 2)
    obtain ⟨i, hi, a, c, d⟩ := oct hx hy hz
    --> i : ℕ;  hi : i ∈ range 8;  a : |X - (x + h * (↑(i / 4) - 1 / 2))| ≤ h / 2
    --> c : |Y - (y + h * (↑(i / 2 % 2) - 1 / 2))| ≤ h / 2;  d : |Z - (z + h * (↑(i % 2) - 1 / 2))| ≤ h / 2
    exact ih _ _ _ _ _ (Nat.pos_of_ne_zero (prod_ne_zero_iff.1 k.ne' i hi)) a c d
lemma zall (H : Cr.Facts) {t} (ht : t < 2) (x : Space) : zB t ≤ ∑ j ∈ range zn, zc t j * exp (-za j * ‖x-pt (zx j)‖^2) := by
  have h1 := H.1; have h2 := H.2.1
  --> h1 : ∀ t < 2, 0 < ztop 30 t t (1 / 4) (1 / 4) (1 / 4) 1024 ∧ zB t ≤ ∑ j ∈ range zn, min 0 (zc t j) * rexp (-za j * 1000000)
  --> h2 : ∀ j < zn, ∀ k < 3, |zx j k| ≤ 23
  by_cases h : ∀ k, |x k - 1/4| ≤ 1024
  --> h : ∀ (k : Fin 3), |x.ofLp k - 1 / 4| ≤ 1024
  · simpa [nsq, pt, zf] using ztop_le H t _ _ _ _ _ _ (h1 t ht).1 (h 0) (h 1) (h 2)
  --> h : ¬∀ (k : Fin 3), |x.ofLp k - 1 / 4| ≤ 1024
  push Not at h; obtain ⟨k, hk⟩ := h
  --> k : Fin 3;  hk : 1024 < |x.ofLp k - 1 / 4|
  refine (h1 t ht).2.trans (sum_le_sum fun j hj => farb (mul_le_mul_of_nonpos_left ?_ (neg_nonpos.2 (abs_nonneg _))))
  --> j : ℕ;  hj : j ∈ range zn  ⊢ 1000000 ≤ ‖x - pt (zx j)‖ ^ 2
  have a := abs_le.1 (h2 j (mem_range.1 hj) k k.2)
  --> a : -23 ≤ zx j ↑k ∧ zx j ↑k ≤ 23
  have c : |x k - zx j k| ≤ ‖x-pt (zx j)‖ := by
    have := PiLp.norm_apply_le (x-pt (zx j)) k
    --> this : ‖(x - pt (zx j)).ofLp k‖ ≤ ‖x - pt (zx j)‖
    fin_cases k <;> simpa [pt] using this
  have c := abs_le.1 c
  --> c : -‖x - pt (zx j)‖ ≤ x.ofLp k - zx j ↑k ∧ x.ofLp k - zx j ↑k ≤ ‖x - pt (zx j)‖
  have : 1000 ≤ ‖x-pt (zx j)‖ := by rcases lt_abs.1 hk with h | h <;> linarith
  nlinarith
lemma poinc (i) {u} (hu : Trial u) : 2/bs i * (∫ x, b i x * (u x * u x)) - 2/(bs i * bc i) * (∫ x, b i x * u x)^2 ≤ ∫ x, b i x * gradSq u x := by
  have hs := bs_pos i; have hc := bc_pos i
  --> hs : 0 < bs i;  hc : 0 < bc i
  have h15 := c15_pos (mul_pos pi_pos hs)
  --> h15 : 0 < c15 (π * bs i)
  have P := gaussian_poincare (inv_pos.2 hs) (pt (bx i)) 1 hu
  --> P : (2 * (bs i)⁻¹ * ↑1 * ∫ (x : Space), rexp (-(bs i)⁻¹ * ‖x - pt (bx i)‖ ^ 2) * u x ^ 2) - ∑ m ∈ shellsBelow 1, 2 * (bs i)⁻¹ * (↑1 - ↑(m 0) - ↑(m 1) - ↑(m 2)) * (∫ (x : Space), oscillatorState (fun x => (bs i)⁻¹) (pt (bx i)) m x * rexp (-((bs i)⁻¹ / 2) * ‖x - pt (bx i)‖ ^ 2) * u x) ^ 2 ≤ ∫ (x : Space), rexp (-(bs i)⁻¹ * ‖x - pt (bx i)‖ ^ 2) * gradSq u x
  have e (x) : oscillatorState (fun _ => (bs i)⁻¹) (pt (bx i)) ![0,0,0] x * exp (-((bs i)⁻¹/2) * ‖x-pt (bx i)‖^2) = √√((bs i)⁻¹/π)^3 * exp (-(bs i)⁻¹ * ‖x-pt (bx i)‖^2) := by
    have (c x y z w : ℝ) : c*exp x*(c*exp y)*(c*exp z)*exp w = c^3*exp (x+y+z+w) := by simp only [exp_add]; /-> ⊢ c * rexp x * (c * rexp y) * (c * rexp z) * rexp w = c ^ 3 * (rexp x * rexp y * rexp z * rexp w) -/ ring
    simp only [oscillatorState, Fin.prod_univ_three, oscillatorMode, Matrix.cons_val, Polynomial.hermite_zero, map_one, Nat.factorial_zero, Nat.cast_one, div_one, mul_one]
    --> ⊢ √√((bs i)⁻¹ / π) * rexp (-((bs i)⁻¹ / 2) * (x.ofLp 0 - (pt (bx i)).ofLp 0) ^ 2) * (√√((bs i)⁻¹ / π) * rexp (-((bs i)⁻¹ / 2) * (x.ofLp 1 - (pt (bx i)).ofLp 1) ^ 2)) * (√√((bs i)⁻¹ / π) * rexp (-((bs i)⁻¹ / 2) * (x.ofLp 2 - (pt (bx i)).ofLp 2) ^ 2)) * … = …
    rw [this, nsq]; congr 2; simp [dd]; ring
  --> e : ∀ (x : Space), oscillatorState (fun x => (bs i)⁻¹) (pt (bx i)) ![0, 0, 0] x * rexp (-((bs i)⁻¹ / 2) * ‖x - pt (bx i)‖ ^ 2) = √√((bs i)⁻¹ / π) ^ 3 * rexp (-(bs i)⁻¹ * ‖x - pt (bx i)‖ ^ 2)
  have k : (√√((bs i)⁻¹/π)^3)^2 = (c15 (π*bs i))⁻¹ := by
    rw [pow_right_comm, sq_sqrt (sqrt_nonneg _), ← c15_eq (by positivity), ← inv_pow, ← sqrt_inv]; congr 2; /-> ⊢ (bs i)⁻¹ / π = (π * bs i)⁻¹ -/ ring
  simp only [sum_shellsBelow, sum_range_one, Nat.sub_zero, e] at P
  --> P : … - 2 * (bs i)⁻¹ * (↑1 - ↑(![0, 0, 0] 0) - ↑(![0, 0, 0] 1) - ↑(![0, 0, 0] 2)) * (∫ (x : Space), √√((bs i)⁻¹ / π) ^ 3 * … * u x) ^ 2 ≤ ∫ (x : Space), rexp (-(bs i)⁻¹ * ‖x - pt (bx i)‖ ^ 2) * gradSq u x
  simp only [mul_assoc, integral_const_mul, mul_pow, k, Matrix.cons_val] at P
  --> P : 2 * ((bs i)⁻¹ * (↑1 * …)) - 2 * ((bs i)⁻¹ * ((↑1 - ↑0 - ↑0 - ↑0) * ((c15 (π * bs i))⁻¹ * (∫ (a : Space), rexp (-(bs i)⁻¹ * ‖a - pt (bx i)‖ ^ 2) * u a) ^ 2))) ≤ …
  simp only [b, cl_e, mul_assoc, integral_const_mul, ← sq]
  --> ⊢ 2 / bs i * (bc i * ((c15 (π * bs i))⁻¹ * ∫ (a : Space), rexp (-(bs i)⁻¹ * ‖a - pt (bx i)‖ ^ 2) * u a ^ 2)) - 2 / (bs i * bc i) * (bc i * ((c15 (π * bs i))⁻¹ * ∫ (a : Space), rexp (-(bs i)⁻¹ * ‖a - pt (bx i)‖ ^ 2) * u a)) ^ 2 ≤ bc i * ((c15 (π * bs i))⁻¹ * ∫ (a : Space), rexp (-(bs i)⁻¹ * ‖a - pt (bx i)‖ ^ 2) * gradSq u a)
  grw [← P]; apply le_of_eq; push_cast
  --> ⊢ … = bc i * ((c15 (π * bs i))⁻¹ * (2 * ((bs i)⁻¹ * (1 * ∫ (x : Space), rexp (-(bs i)⁻¹ * ‖x - pt (bx i)‖ ^ 2) * u x ^ 2)) - 2 * ((bs i)⁻¹ * ((1 - 0 - 0 - 0) * ((c15 (π * bs i))⁻¹ * (∫ (a : Space), … * u a) ^ 2)))))
  generalize (∫ x, exp _ * u x ^ 2) = p; generalize (∫ x, exp _ * u x) = q; generalize c15 _ = w at h15
  --> p q w : ℝ;  h15 : 0 < w
  --> ⊢ 2 / bs i * (bc i * (w⁻¹ * p)) - 2 / (bs i * bc i) * (bc i * (w⁻¹ * q)) ^ 2 = bc i * (w⁻¹ * (2 * ((bs i)⁻¹ * (1 * p)) - 2 * ((bs i)⁻¹ * ((1 - 0 - 0 - 0) * (w⁻¹ * q ^ 2)))))
  field_simp; /-> ⊢ w * p - q ^ 2 = w * p - q ^ 2 * (1 - 0 - 0 - 0) -/ ring
lemma hardyT {u} (hu : Trial u) (R : Space) : ∫ x, 1/‖x-R‖^2 * (u x * u x) ≤ 4 * ∫ x, gradSq u x := by
  obtain ⟨U, hU⟩ := hu.exists_approximates
  --> U : ℕ → Space → ℝ;  hU : Approximates U u
  simp only [← sq]
  --> ⊢ ∫ (x : Space), 1 / ‖x - R‖ ^ 2 * u x ^ 2 ≤ 4 * ∫ (x : Space), gradSq u x
  exact le_of_tendsto_of_tendsto' (hU.value.sq.integral_mul (V := fun x => 1/‖x-R‖^2) (by fun_prop)) (hU.gradSq.integral.const_mul 4) fun n => hardy (hU.test n) R
lemma A0_self {u} (hu : Trial u) : A0 u u = (∫ x, gradSq u x)/2 + kap * ∫ x, u x * u x := by
  rw [A0, form₁_self (by fun_prop) hu, integral_const_mul]; /-> ⊢ (∫ (x : Space), gradSq u x) / 2 + kap * ∫ (a : Space), u a ^ 2 = … -/ simp only [sq]
theorem crude (HY : Yuk.Facts) (HR : Rad.Facts) (H : Cr.Facts) {u} (hu : Trial u) (h0 : ∀ m ∈ range 308, ∫ x, b m x * u x = 0) :
    (1+eta) * ∑ A ∈ range 6, ∫ x, wn A x * (u x * u x) ≤ (1-et2) * A0 u u + kk * ∫ x, u x * u x := by
  have zs (t) (ht : t < 2) (x : Space) : zB t ≤ ∑ j ∈ range cN, (if t = 0 then -1 else 2/bs (NS+j)) * b (NS+j) x +
      ∑ A ∈ range 6, if t = 0 then 0 else (1+eta) * (-nZ A * ∑ j ∈ range hn, hc j * exp (-|ha j| * ‖x-pt (nX A)‖^2) + scr A ‖x-pt (nX A)‖) := by
    refine (zall H ht x).trans_eq ?_
    --> ⊢ ∑ j ∈ range zn, zc t j * rexp (-za j * ‖x - pt (zx j)‖ ^ 2) = …
    rw [zn, sum_range_add]; congr 1
    --> ⊢ ∑ x_1 ∈ range cN, zc t x_1 * rexp (-za x_1 * ‖x - pt (zx x_1)‖ ^ 2) = …
    · refine sum_congr rfl fun j hj => ?_
      --> j : ℕ;  hj : j ∈ range cN
      --> ⊢ zc t j * rexp (-za j * ‖x - pt (zx j)‖ ^ 2) = (if t = 0 then -1 else 2 / bs (NS + j)) * b (NS + j) x
      simp only [zc, za, pt, zx, if_pos (mem_range.1 hj), b, cl_e, one_div, abs_of_pos (inv_pos.2 (bs_pos _))]; /-> ⊢ … * bc (NS + j) / c15 (π * bs (NS + j)) * rexp (-(bs (NS + j))⁻¹ * ‖x - !₂[bx (NS + j) 0, bx (NS + j) 1, bx (NS + j) 2]‖ ^ 2) = (if t = 0 then -1 else 2 / bs (NS + j)) * (bc (NS + j) * ((c15 (π * bs (NS + j)))⁻¹ * rexp (-(bs (NS + j))⁻¹ * ‖x - !₂[bx (NS + j) 0, bx (NS + j) 1, bx (NS + j) 2]‖ ^ 2))) -/ ring
    --> ⊢ ∑ x_1 ∈ range (6 * zw), zc t (cN + x_1) * rexp (-za (cN + x_1) * ‖x - pt (zx (cN + x_1))‖ ^ 2) = …
    · have n (a c : ℕ) : ¬ a + c < a := by omega
      simp only [zc, za, pt, zx, n, if_false, Nat.add_sub_cancel_left]
      split_ifs; /-> h✝ : t = 0  ⊢ ∑ x_1 ∈ range (6 * zw), 0 * rexp (-|if x_1 % zw < hn then ha (x_1 % zw) else sa (x_1 % zw - hn)| * ‖x - !₂[nX (x_1 / zw) 0, nX (x_1 / zw) 1, nX (x_1 / zw) 2]‖ ^ 2) = ∑ x ∈ range 6, 0 -/ simp
      --> h✝ : ¬t = 0  ⊢ (long)
      refine (sum_range_div_mod 6 zw fun A j => (1+eta) * (if j < hn then -nZ A * hc j else sc A (j-hn)) * exp (-|if j < hn then ha j else sa (j-hn)| * ‖x-pt (nX A)‖^2)).trans ?_
      --> ⊢ ∑ i ∈ range 6, ∑ j ∈ range zw, ((1 + eta) * if j < hn then -nZ i * hc j else sc i (j - hn)) * rexp (-|if j < hn then ha j else sa (j - hn)| * ‖x - pt (nX i)‖ ^ 2) = ∑ x_1 ∈ range 6, (1 + eta) * (-nZ x_1 * ∑ j ∈ range hn, hc j * rexp (-|ha j| * ‖x - !₂[nX x_1 0, nX x_1 1, nX x_1 2]‖ ^ 2) + scr x_1 ‖x - !₂[nX x_1 0, nX x_1 1, nX x_1 2]‖)
      scg; simp only [zw, sum_range_add _ hn, scr, mul_add, mul_sum]; congr 1 <;> refine sum_congr rfl fun j hj => ?_
      --> x✝ : x✝¹ ∈ range 6;  j : ℕ;  hj : j ∈ range hn
      --> ⊢ ((1 + eta) * if j < hn then -nZ x✝¹ * hc j else sc x✝¹ (j - hn)) * rexp (… * ‖x - pt (nX x✝¹)‖ ^ 2) = (1 + eta) * (-nZ x✝¹ * (hc j * rexp (-|ha j| * ‖x - !₂[nX x✝¹ 0, nX x✝¹ 1, nX x✝¹ 2]‖ ^ 2)))
      · simp only [if_pos (mem_range.1 hj), pt]; /-> ⊢ (1 + eta) * (-nZ x✝¹ * hc j) * … = (1 + eta) * (-nZ x✝¹ * (hc j * rexp (-|ha j| * ‖x - !₂[nX x✝¹ 0, nX x✝¹ 1, nX x✝¹ 2]‖ ^ 2))) -/ ring
      --> x✝ : x✝¹ ∈ range 6;  j : ℕ;  hj : j ∈ range 36
      --> ⊢ ((1 + eta) * if hn + j < hn then -nZ x✝¹ * hc (hn + j) else sc x✝¹ (hn + j - hn)) * rexp (-|if hn + j < hn then ha (hn + j) else sa (hn + j - hn)| * ‖x - pt (nX x✝¹)‖ ^ 2) = (1 + eta) * (sc x✝¹ j * rexp (-|sa j| * ‖x - !₂[nX x✝¹ 0, nX x✝¹ 1, nX x✝¹ 2]‖ ^ 2))
      · simp only [n, if_false, Nat.add_sub_cancel_left, pt]; /-> ⊢ (1 + eta) * sc x✝¹ j * … = (1 + eta) * (sc x✝¹ j * rexp (-|sa j| * ‖x - !₂[nX x✝¹ 0, nX x✝¹ 1, nX x✝¹ 2]‖ ^ 2)) -/ ring
  obtain ⟨-, -, ⟨e1, -, e3, e4⟩, hp, -⟩ := H
  --> e1 : 0 < eta;  e3 : 0 < c2
  --> e4 : cth + ((1 + eta) * ∑ A ∈ range 6, nZ A) * he * 4 ≤ (1 - et2 - c2) / 2
  --> hp : psd cN fun k l => dl k l * (c2 * bs (NS + k) * bc (NS + k) / 2) - (pY (NS + k) (NS + l) + ∑ m ∈ range 308, cal k m * cV l m)
  have gn (x) : 0 ≤ gradSq u x := by unfold gradSq; /-> ⊢ 0 ≤ ∑ k, pd (unit k) u x ^ 2 -/ positivity
  have K : ∫ x, ∑ j ∈ range cN, b (NS+j) x * gradSq u x ≤ ∫ x, cth * gradSq u x :=
    integral_mono (by fun_prop) (by fun_prop) fun x => by
      --> x : Space  ⊢ ∑ j ∈ range cN, b (NS + j) x * gradSq u x ≤ cth * gradSq u x
      simp only [← sum_mul]; /-> ⊢ (∑ i ∈ range cN, b (NS + i) x) * gradSq u x ≤ cth * gradSq u x -/ exact mul_le_mul_of_nonneg_right (by simpa [zB] using zs 0 (by omega) x) (gn x)
  have Zn (A) : 0 ≤ nZ A := by unfold nZ; /-> ⊢ 0 ≤ if A = 0 then 5 else if A = 1 then 4 else if A = 5 then 1 else 3 -/ split_ifs <;> norm_num
  have V : ∫ x, (1+eta) * ∑ A ∈ range 6, wn A x * (u x * u x) ≤ ∫ x, ((1+eta) * ∑ A ∈ range 6, nZ A * he * (1/‖x-pt (nX A)‖^2 * (u x * u x)) +
      ∑ j ∈ range cN, 2/bs (NS+j) * (b (NS+j) x * (u x * u x)) + (kk + (1-et2-c2)*kap) * (u x * u x)) := by
    refine integral_mono_ae (by fun_prop) (by fun_prop) ?_
    --> ⊢ (fun x => …) ≤ᵐ[volume] fun x => …
    filter_upwards [ae_all_iff.2 fun A => volume.ae_ne (pt (nX A))] with x hx
    --> x : Space;  hx : ∀ (i : ℕ), x ≠ pt (nX i)
    --> ⊢ (1 + eta) * ∑ A ∈ range 6, wn A x * (u x * u x) ≤ (1 + eta) * ∑ A ∈ range 6, nZ A * he * (1 / ‖x - pt (nX A)‖ ^ 2 * (u x * u x)) + ∑ j ∈ range cN, 2 / bs (NS + j) * (b (NS + j) x * (u x * u x)) + (kk + (1 - et2 - c2) * kap) * (u x * u x)
    have z := zs 1 (by omega) x
    --> z : zB 1 ≤ ∑ j ∈ range cN, (if 1 = 0 then -1 else 2 / bs (NS + j)) * b (NS + j) x + ∑ A ∈ range 6, if 1 = 0 then 0 else (1 + eta) * (-nZ A * ∑ j ∈ range hn, hc j * rexp (-|ha j| * ‖x - pt (nX A)‖ ^ 2) + scr A ‖x - pt (nX A)‖)
    simp only [zB, one_ne_zero, if_false, ← mul_sum] at z
    --> z : (1 + eta) * ∑ A ∈ range 6, (nZ A * hb + wd A) - kk - (1 - et2 - c2) * kap ≤ ∑ x_1 ∈ range cN, 2 / bs (NS + x_1) * b (NS + x_1) x + (1 + eta) * ∑ i ∈ range 6, (-nZ i * ∑ j ∈ range hn, hc j * rexp (-|ha j| * ‖x - pt (nX i)‖ ^ 2) + scr i ‖x - pt (nX i)‖)
    have := mul_le_mul_of_nonneg_left (sum_le_sum (s := range 6) fun A h => show
      wn A x + (-nZ A * ∑ j ∈ range hn, hc j * exp (-|ha j| * ‖x-pt (nX A)‖^2) + scr A ‖x-pt (nX A)‖) ≤ nZ A * he * (1/‖x-pt (nX A)‖^2) + (nZ A * hb + wd A) by
        simp only [wn, wr, rZ, if_pos (mem_range.1 h)]
        --> ⊢ nZ A * (1 / ‖x - pt (nX A)‖) - scr A ‖x - pt (nX A)‖ + wd A + … ≤ …
        linarith [mul_le_mul_of_nonneg_left (rad_up HR (norm_pos_iff.2 (sub_ne_zero.2 (hx A)))) (Zn A)]) (by linarith : 0 ≤ 1+eta)
    --> this : (1 + eta) * ∑ i ∈ range 6, (wn i x + (-nZ i * ∑ j ∈ range hn, hc j * rexp (-|ha j| * ‖x - pt (nX i)‖ ^ 2) + scr i ‖x - pt (nX i)‖)) ≤ (1 + eta) * ∑ i ∈ range 6, (nZ i * he * (1 / ‖x - pt (nX i)‖ ^ 2) + (nZ i * hb + wd i))
    have U := mul_self_nonneg (u x); generalize u x * u x = w at U
    --> w : ℝ;  U : 0 ≤ w
    --> ⊢ (1 + eta) * ∑ A ∈ range 6, wn A x * w ≤ (1 + eta) * ∑ A ∈ range 6, nZ A * he * (1 / ‖x - pt (nX A)‖ ^ 2 * w) + ∑ j ∈ range cN, 2 / bs (NS + j) * (b (NS + j) x * w) + (kk + (1 - et2 - c2) * kap) * w
    simp only [← mul_assoc, ← sum_mul, ← add_mul]; refine mul_le_mul_of_nonneg_right ?_ U
    --> ⊢ (1 + eta) * ∑ i ∈ range 6, wn i x ≤ (1 + eta) * ∑ i ∈ range 6, nZ i * he * (1 / ‖x - pt (nX i)‖ ^ 2) + ∑ i ∈ range cN, 2 / bs (NS + i) * b (NS + i) x + (kk + (1 - et2 - c2) * kap)
    simp only [sum_add_distrib] at this z; linarith
  sint at K V
  --> K : ∑ i ∈ range cN, ∫ (a : Space), b (NS + i) a * gradSq u a ≤ cth * ∫ (a : Space), gradSq u a
  --> V : (1 + eta) * ∑ i ∈ range 6, ∫ (a : Space), wn i a * (u a * u a) ≤ (((1 + eta) * ∑ x ∈ range 6, nZ x * he * ∫ (a : Space), 1 / ‖a - pt (nX x)‖ ^ 2 * (u a * u a)) + ∑ x ∈ range cN, 2 / bs (NS + x) * ∫ (a : Space), b (NS + x) a * (u a * u a)) + (kk + (1 - et2 - c2) * kap) * ∫ (a : Space), u a * u a
  have P := sum_le_sum (s := range cN) fun j _ => poinc (NS+j) hu
  --> P : ∑ i ∈ range cN, ((2 / bs (NS + i) * ∫ (x : Space), b (NS + i) x * (u x * u x)) - 2 / (bs (NS + i) * bc (NS + i)) * (∫ (x : Space), b (NS + i) x * u x) ^ 2) ≤ ∑ i ∈ range cN, ∫ (x : Space), b (NS + i) x * gradSq u x
  rw [sum_sub_distrib] at P
  --> P : (∑ x ∈ range cN, 2 / bs (NS + x) * ∫ (x_1 : Space), b (NS + x) x_1 * (u x_1 * u x_1)) - ∑ x ∈ range cN, 2 / (bs (NS + x) * bc (NS + x)) * (∫ (x_1 : Space), b (NS + x) x_1 * u x_1) ^ 2 ≤ …
  have Hd := mul_le_mul_of_nonneg_left (sum_le_sum (s := range 6) fun A _ => mul_le_mul_of_nonneg_left (hardyT hu (pt (nX A))) (mul_nonneg (Zn A) HR.1.1.le)) (by linarith : 0 ≤ 1+eta)
  --> Hd : (1 + eta) * ∑ i ∈ range 6, nZ i * he * ∫ (x : Space), 1 / ‖x - pt (nX i)‖ ^ 2 * (u x * u x) ≤ (1 + eta) * ∑ i ∈ range 6, nZ i * he * (4 * ∫ (x : Space), gradSq u x)
  simp only [← sum_mul] at Hd
  --> Hd : … ≤ (1 + eta) * ((∑ i ∈ range 6, nZ i) * he * (4 * ∫ (x : Space), gradSq u x))
  have R : ∑ j ∈ range cN, 2/(bs (NS+j) * bc (NS+j)) * (∫ x, b (NS+j) x * u x)^2 ≤ c2 * A0 u u := by
    obtain ⟨c, hc⟩ : ∃ c : ℕ → ℝ, ∀ j, ∫ x, b (NS+j) x * u x = c2*bs (NS+j)*bc (NS+j)/2 * c j :=
      ⟨fun j => (∫ x, b (NS+j) x * u x) / (c2*bs (NS+j)*bc (NS+j)/2), fun j => by have := bs_pos (NS+j); have := bc_pos (NS+j); /-> j : ℕ;  this✝ : 0 < bs (NS + j);  this : 0 < bc (NS + j)  ⊢ ∫ (x : Space), b (NS + j) x * u x = c2 * bs (NS + j) * bc (NS + j) / 2 * (fun j => (∫ (x : Space), b (NS + j) x * u x) / (c2 * bs (NS + j) * bc (NS + j) / 2)) j -/ field_simp⟩
    have Y := yuk HY ((range cN).disjSum (range 308)) (Sum.elim (NS+·) id) (Sum.elim c fun m => ∑ k ∈ range cN, c k * cal k m) hu
    simp +contextual only [sum_disjSum, Sum.elim_inl, Sum.elim_inr, id, h0, hc, mul_zero, sum_const_zero, sum_add_distrib] at Y
    have Q := hp c
    simp +contextual only [mul_sub, sub_mul, mul_add, add_mul, sum_sub_distrib, sum_add_distrib, dl_eq, ite_mul, mul_ite, one_mul, zero_mul, mul_zero, sum_ite_eq, if_true] at Q
    --> Q : 0 ≤ ∑ x ∈ range cN, c x * (c2 * bs (NS + x) * bc (NS + x) / 2) * c x - (∑ x ∈ range cN, ∑ x_1 ∈ range cN, c x * pY (NS + x) (NS + x_1) * c x_1 + ∑ x ∈ range cN, ∑ x_1 ∈ range cN, (c x * ∑ m ∈ range 308, cal x m * cV x_1 m) * c x_1)
    have e : ∑ i ∈ range cN, ∑ j ∈ range cN, (c i * ∑ m ∈ range 308, cal i m * cV j m) * c j = ∑ m ∈ range 308, (∑ k ∈ range cN, c k * cal k m) * ∑ j ∈ range cN, cV j m * c j := by
      simp only [sum_mul_sum]; simp only [mul_sum, sum_mul]; rw [sum_comm_cycle]; scg; scg; scg; /-> x✝⁵ : ℕ;  x✝⁴ : x✝⁵ ∈ range 308;  x✝³ : ℕ;  x✝² : x✝³ ∈ range cN;  x✝¹ : ℕ;  x✝ : x✝¹ ∈ range cN  ⊢ c x✝³ * (cal x✝³ x✝⁵ * cV x✝¹ x✝⁵) * c x✝¹ = c x✝³ * cal x✝³ x✝⁵ * (cV x✝¹ x✝⁵ * c x✝¹) -/ ring
    have e2 (m) (w : ℝ) : w * ∑ j ∈ range cN, cV j m * c j = ∑ n ∈ range 308, w * pY m n * (∑ k ∈ range cN, c k * cal k n) + ∑ j ∈ range cN, w * pY m (NS+j) * c j + ∑ j ∈ range cN, c j * pY (NS+j) m * w := by
      simp only [mul_sum]; rw [sum_comm]; simp only [← sum_add_distrib]; scg
      --> x✝ : x✝¹ ∈ range cN
      --> ⊢ w * (cV x✝¹ m * c x✝¹) = ∑ x ∈ range 308, w * pY m x * (c x✝¹ * cal x✝¹ x) + w * pY m (NS + x✝¹) * c x✝¹ + c x✝¹ * pY (NS + x✝¹) m * w
      simp only [cV, tY, add_mul, mul_add, sum_mul, mul_sum, add_assoc, pY_comm (NS+_)]; congr 1; scg; ring; /-> ⊢ w * (2 * pY m (NS + x✝¹) * c x✝¹) = w * pY m (NS + x✝¹) * c x✝¹ + c x✝¹ * pY m (NS + x✝¹) * w -/ ring
    rw [e] at Q; simp only [e2, sum_add_distrib] at Q
    --> Q : 0 ≤ … - (… + (∑ x ∈ range 308, ∑ n ∈ range 308, (∑ k ∈ range cN, c k * cal k x) * pY x n * ∑ k ∈ range cN, c k * cal k n + ∑ x ∈ range 308, ∑ j ∈ range cN, (∑ k ∈ range cN, c k * cal k x) * pY x (NS + j) * c j + ∑ x ∈ range 308, ∑ j ∈ range cN, c j * pY (NS + j) x * ∑ k ∈ range cN, c k * cal k x))
    rw [sum_comm (s := range cN) (t := range 308)] at Y
    refine le_of_eq_of_le (b := c2 * ∑ j ∈ range cN, c j * (c2*bs (NS+j)*bc (NS+j)/2) * c j) ?_ (mul_le_mul_of_nonneg_left ?_ e3.le)
    --> ⊢ … = c2 * ∑ j ∈ range cN, c j * (c2 * bs (NS + j) * bc (NS + j) / 2) * c j
    · rw [mul_sum]; refine sum_congr rfl fun j _ => ?_
      --> j : ℕ;  x✝ : j ∈ range cN  ⊢ … = c2 * (… * c j)
      rw [hc]; have := bs_pos (NS+j); have := bc_pos (NS+j); /-> this✝ : 0 < bs (NS + j);  this : 0 < bc (NS + j)  ⊢ 2 / (bs (NS + j) * bc (NS + j)) * (c2 * bs (NS + j) * bc (NS + j) / 2 * c j) ^ 2 = … -/ field_simp
    --> ⊢ ∑ j ∈ range cN, c j * (c2 * bs (NS + j) * bc (NS + j) / 2) * c j ≤ A0 u u
    · simp only [← mul_assoc] at Y Q ⊢; linarith
  rw [A0_self hu] at R ⊢
  --> R : … ≤ c2 * ((∫ (x : Space), gradSq u x) / 2 + kap * ∫ (x : Space), u x * u x)
  --> ⊢ … ≤ (1 - et2) * ((∫ (x : Space), gradSq u x) / 2 + kap * ∫ (x : Space), u x * u x) + kk * ∫ (x : Space), u x * u x
  linarith [mul_le_mul_of_nonneg_right e4 (integral_nonneg gn (μ := volume))]
end W
end
end

-- Module One
def One.Facts : Prop :=
  (Numerics.psd (308 : ℕ) fun «y» «z» : ℕ => ((∑ «t» ∈ Finset.range (9 : ℕ), (∑ «i» ∈ Finset.range (Numerics.«oN»), ((Numerics.«oLe» «t» «y» «i») * (Numerics.«oMR» «t» «z» «i»)))) - (∑ «i» ∈ Finset.range (308 : ℕ), ((Numerics.«oMR» (8 : ℕ) «y» «i») * (Numerics.«oHS» «z» «i»))))) ∧
  (Numerics.psd (308 : ℕ) fun «y» «z» : ℕ => ((∑ «i» ∈ Finset.range (308 : ℕ), (((1000000000000 : ℝ) * (Numerics.«oMR» (8 : ℕ) «y» «i»)) * (Numerics.«oMR» (8 : ℕ) «z» «i»))) - (Numerics.«dl» «y» «z»))) ∧
  True
section
noncomputable section
namespace W
open QM Real Finset Numerics
def cmb (n : ℕ) (C : ℕ → ℕ → ℝ) (z : ℕ → ℝ) (i : ℕ) : ℝ := ∑ y ∈ range n, z y * C y i
def bil (n : ℕ) (M : ℕ → ℕ → ℝ) (u v : ℕ → ℝ) : ℝ := ∑ i ∈ range n, ∑ j ∈ range n, u i * M i j * v j
lemma bil_cmb (n N M L R z) : bil N M (cmb n L z) (cmb n R z) = ∑ y ∈ range n, ∑ w ∈ range n, z y * (∑ i ∈ range N, L y i * ∑ j ∈ range N, M i j * R w j) * z w := by
  simp only [bil, cmb, sum_mul _ _ (M _ _), sum_mul_sum]; simp only [mul_sum, sum_mul]
  --> ⊢ ∑ x ∈ range N, ∑ j ∈ range N, ∑ i ∈ range n, ∑ j_1 ∈ range n, z i * L i x * M x j * (z j_1 * R j_1 j) = ∑ x ∈ range n, ∑ x_1 ∈ range n, ∑ x_2 ∈ range N, ∑ i ∈ range N, z x * (L x x_2 * (M x_2 i * R x_1 i)) * z x_1
  rw [sum_comm_cycle]; scg; rw [sum_comm_cycle]; scg; scg; scg; /-> x✝⁶ : x✝⁷ ∈ range n;  x✝⁴ : x✝⁵ ∈ range n;  x✝² : x✝³ ∈ range N;  x✝ : x✝¹ ∈ range N  ⊢ z x✝⁷ * L x✝⁷ x✝³ * M x✝³ x✝¹ * (z x✝⁵ * R x✝⁵ x✝¹) = z x✝⁷ * (L x✝⁷ x✝³ * (M x✝³ x✝¹ * R x✝⁵ x✝¹)) * z x✝⁵ -/ ring
lemma bil_add (n M N u v) : bil n (fun i j => M i j + N i j) u v = bil n M u v + bil n N u v := by simp only [bil, mul_add, add_mul, sum_add_distrib]
lemma bil_sub (n M N u v) : bil n (fun i j => M i j - N i j) u v = bil n M u v - bil n N u v := by simp only [bil, mul_sub, sub_mul, sum_sub_distrib]
lemma bil_mul (n M u v) (c : ℝ) : bil n (fun i j => c * M i j) u v = c * bil n M u v := by simp only [bil, mul_sum]; scg; scg; ring
lemma bil_sum (n k) (M : ℕ → ℕ → ℕ → ℝ) (u v) : bil n (fun i j => ∑ t ∈ range k, M t i j) u v = ∑ t ∈ range k, bil n (M t) u v := by
  simp only [bil, mul_sum, sum_mul]; rw [sum_comm_cycle]
def ex (c : ℕ → ℝ) (x : Space) : ℝ := ∑ i ∈ range oN, c i * b i x
@[fun_prop] lemma ex_trial (c) : Trial (ex c) := by unfold ex; /-> ⊢ Trial fun x => ∑ i ∈ range oN, c i * b i x -/ fun_prop
lemma ex_int (c) {u} (hu : Trial u) : ∫ x, ex c x * u x = ∑ i ∈ range oN, c i * ∫ x, b i x * u x := by
  simp only [ex, sum_mul, mul_assoc]; /-> ⊢ ∫ (x : Space), ∑ x_1 ∈ range oN, c x_1 * (b x_1 x * u x) = ∑ i ∈ range oN, c i * ∫ (x : Space), b i x * u x -/ sint
lemma ex_V {V : Space → ℝ} (hV : Weight V) (c d) {M : ℕ → ℕ → ℝ} (h : ∀ i j, ∫ x, V x * (b i x * b j x) = M i j) : ∫ x, V x * (ex c x * ex d x) = bil oN M c d := by
  have e (x) : V x * (ex c x * ex d x) = ∑ i ∈ range oN, ∑ j ∈ range oN, c i * d j * (V x * (b i x * b j x)) := by
    simp only [ex, sum_mul_sum]; simp only [mul_sum]; scg; scg; /-> x✝³ : ℕ;  x✝² : x✝³ ∈ range oN;  x✝¹ : ℕ;  x✝ : x✝¹ ∈ range oN  ⊢ V x * (c x✝³ * b x✝³ x * (d x✝¹ * b x✝¹ x)) = c x✝³ * d x✝¹ * (V x * (b x✝³ x * b x✝¹ x)) -/ ring
  simp only [e]; sint; scg; scg; rw [h]; /-> x✝³ : ℕ;  x✝² : x✝³ ∈ range oN;  x✝¹ : ℕ;  x✝ : x✝¹ ∈ range oN  ⊢ c x✝³ * d x✝¹ * M x✝³ x✝¹ = c x✝³ * M x✝³ x✝¹ * d x✝¹ -/ ring
lemma gwt (a : ℝ) (C : Space) : ∃ g : Space → ℝ, Weight g ∧ ∀ x, exp (-|a| * ‖x-C‖^2) = g x := ⟨_, wt_gauss a C, fun _ => rfl⟩
lemma V_sq {V p q : Space → ℝ} (hV : Weight V) (hp : Trial p) (hq : Trial q) (t : ℝ) :
    ∫ x, V x * ((p x + t*q x)*(p x + t*q x)) = (∫ x, V x * (p x*p x)) + 2*t*(∫ x, V x * (p x*q x)) + t^2*∫ x, V x * (q x*q x) := by
  have e (x) : V x * ((p x + t*q x)*(p x + t*q x)) = V x*(p x*p x) + 2*t*(V x*(p x*q x)) + t^2*(V x*(q x*q x)) := by ring
  simp only [e]; /-> ⊢ ∫ (x : Space), V x * (p x * p x) + 2 * t * (V x * (p x * q x)) + t ^ 2 * (V x * (q x * q x)) = … -/ sint
lemma oT_eq (t i j) : oT t (max i j) (min i j) = if t < 6 then pO t i j else ∑ A ∈ range 6, pW A i j := by
  have a : pS j i = pS i j := by simp only [← b_S, mul_comm]
  have c : pw j i = pw i j := by unfold pw; /-> ⊢ bs j * bs i / (bs j + bs i) = bs i * bs j / (bs i + bs j) -/ ring
  have d (k) : pX j i k = pX i j k := by unfold pX; /-> ⊢ (bs i * bx j k + bs j * bx i k) / (bs j + bs i) = (bs j * bx i k + bs i * bx j k) / (bs i + bs j) -/ ring
  rcases le_total i j with k | k <;> simp [oT, k]
  --> k : i ≤ j
  --> ⊢ (if t < 6 then pO t j i else ∑ x ∈ range 6, pW x j i) = if t < 6 then pO t i j else ∑ A ∈ range 6, pW A i j
  simp only [pO, pW, pdn, a, c, d]
theorem onebody (HY : Yuk.Facts) (HR : Rad.Facts) (HC : Cr.Facts) (H : One.Facts) {u} (hu : Trial u) :
    eu * (∫ x, u x ^ 2) + bil 308 oH (fun i => ∫ x, b i x * u x) (fun i => ∫ x, b i x * u x) ≤ form₁ vv u u := by
  obtain ⟨h1, h2, -⟩ := H
  --> h1 : psd 308 fun y z => ∑ t ∈ range 9, ∑ i ∈ range oN, oLe t y i * oMR t z i - ∑ i ∈ range 308, oMR 8 y i * oHS z i
  --> h2 : psd 308 fun y z => ∑ i ∈ range 308, 1000000000000 * oMR 8 y i * oMR 8 z i - dl y z
  obtain ⟨Z, hZ⟩ := exists_inv 308 (fun i z => oMR 8 z i) fun x hx => by
    --> x : ℕ → ℝ;  hx : ∀ i ∈ range 308, ∑ j ∈ range 308, oMR 8 j i * x j = 0
    --> ⊢ ∑ i ∈ range 308, x i ^ 2 ≤ 0
    have : 0 ≤ bil 308 _ x x := h2 x
    --> this : 0 ≤ bil 308 (fun y z => ∑ i ∈ range 308, 1000000000000 * oMR 8 y i * oMR 8 z i - dl y z) x x
    rw [bil_sub, bil_sum, sum_eq_zero] at this
    --> this : 0 ≤ 0 - bil 308 dl x x
    · simpa +contextual [bil, dl_eq, sq, -sum_ite_eq', -mem_range] using this
    --> this : 0 ≤ ∑ t ∈ range 308, bil 308 (fun y z => 1000000000000 * oMR 8 y t * oMR 8 z t) x x - bil 308 dl x x
    --> ⊢ ∀ x_1 ∈ range 308, bil 308 (fun y z => 1000000000000 * oMR 8 y x_1 * oMR 8 z x_1) x x = 0
    · intro i hi; simp only [bil, mul_assoc, ← mul_sum, hx i hi]; /-> i : ℕ;  hi : i ∈ range 308  ⊢ ∑ x_1 ∈ range 308, x x_1 * (1000000000000 * (oMR 8 x_1 i * 0)) = 0 -/ simp
  --> Z : ℕ → ℕ → ℝ
  --> hZ : ∀ i ∈ range 308, ∀ k ∈ range 308, ∑ j ∈ range 308, oMR 8 j i * Z j k = dl i k ∧ ∑ j ∈ range 308, Z i j * oMR 8 k j = dl i k
  obtain ⟨z, hz⟩ : ∃ z, ∀ i ∈ range 308, ∫ x, b i x * u x = cmb 308 (oMR 8) z i := by
    refine ⟨fun j => ∑ k ∈ range 308, Z j k * ∫ x, b k x * u x, fun i hi => ?_⟩
    --> i : ℕ;  hi : i ∈ range 308
    --> ⊢ ∫ (x : Space), b i x * u x = cmb 308 (oMR 8) (fun j => ∑ k ∈ range 308, Z j k * ∫ (x : Space), b k x * u x) i
    simp only [cmb, mul_comm _ (oMR _ _ _), mul_sum, ← mul_assoc]; rw [sum_comm]
    --> ⊢ ∫ (x : Space), b i x * u x = ∑ y ∈ range 308, ∑ x ∈ range 308, oMR 8 x i * Z x y * ∫ (x : Space), b y x * u x
    simp +contextual only [← sum_mul, (hZ i hi _ _).1]; /-> ⊢ ∫ (x : Space), b i x * u x = ∑ x ∈ range 308, dl i x * ∫ (x_1 : Space), b x x_1 * u x_1 -/ simp [dl_eq, mem_range.1 hi]
  have Q : 0 ≤ bil 308 _ z z := h1 z
  --> Q : 0 ≤ bil 308 (fun y z => ∑ t ∈ range 9, ∑ i ∈ range oN, oLe t y i * oMR t z i - ∑ i ∈ range 308, oMR 8 y i * oHS z i) z z
  rw [bil_sub, bil_sum] at Q
  --> Q : 0 ≤ ∑ t ∈ range 9, bil 308 (fun y z => …) z z - bil 308 (fun y z => …) z z
  replace Q : bil 308 oH (fun i => ∫ x, b i x * u x) (fun i => ∫ x, b i x * u x) ≤ ∑ t ∈ range 9, bil oN (oM t) (cmb 308 (oLe t) z) (cmb 308 (oR t) z) := by
    refine le_of_eq_of_le ?_ ((sub_nonneg.1 Q).trans_eq ?_)
    --> ⊢ … = bil 308 (fun y z => ∑ i ∈ range 308, oMR 8 y i * oHS z i) z z
    · refine Eq.trans ?_ (bil_cmb 308 308 oH (oMR 8) (oMR 8) z); /-> ⊢ … = bil 308 oH (cmb 308 (oMR 8) z) (cmb 308 (oMR 8) z) -/ simp +contextual only [bil, hz]
    --> ⊢ ∑ t ∈ range 9, bil 308 (fun y z => ∑ i ∈ range oN, oLe t y i * oMR t z i) z z = …
    · scg; rw [bil_cmb]; /-> x✝¹ : ℕ;  x✝ : x✝¹ ∈ range 9  ⊢ bil 308 (fun y z => ∑ i ∈ range oN, oLe x✝¹ y i * oMR x✝¹ z i) z z = ∑ y ∈ range 308, ∑ w ∈ range 308, (z y * ∑ i ∈ range oN, oLe x✝¹ y i * ∑ j ∈ range oN, oM x✝¹ i j * oR x✝¹ w j) * z w -/ rfl
  have M8 (i) : cmb 308 (oMR 8) z i = ∑ j ∈ range oN, cmb 308 oP z j * pS i j := by
    simp only [cmb, oMR, mul_sum, sum_mul]; rw [sum_comm]; scg; scg; simp [oM, oR]; /-> x✝² : x✝³ ∈ range oN;  x✝ : x✝¹ ∈ range 308  ⊢ z x✝¹ * (pS i x✝³ * oP x✝¹ x✝³) = z x✝¹ * oP x✝¹ x✝³ * pS i x✝³ -/ ring
  have eg (i) : cmb 308 og z i = ∑ A ∈ range 6, cmb 308 (oG A) z i - kk * cmb 308 oP z i + if i < 308 then cmb 308 oL z i else 0 := by
    simp only [cmb, og, mul_add, mul_sub, sum_add_distrib, sum_sub_distrib, mul_sum, mul_left_comm kk]; rw [sum_comm]; /-> ⊢ (∑ y ∈ range 6, ∑ x ∈ range 308, z x * oG y x i - ∑ x ∈ range 308, z x * (kk * oP x i) + ∑ x ∈ range 308, z x * if i < 308 then oL x i else 0) = ∑ A ∈ range 6, ∑ y ∈ range 308, z y * oG A y i - ∑ x ∈ range 308, z x * (kk * oP x i) + if i < 308 then ∑ y ∈ range 308, z y * oL y i else 0 -/ simp
  have el (i) : cmb 308 (oLe 8) z i = 2/et2 * cmb 308 og z i + ∑ A ∈ range 6, 2/eta * cmb 308 (oG A) z i := by
    simp only [cmb, oLe, lt_irrefl, if_false, mul_add, sum_add_distrib, mul_sum, mul_left_comm (z _)]; /-> ⊢ ∑ x ∈ range 308, 2 / et2 * (z x * og x i) + ∑ x ∈ range 308, ∑ x_1 ∈ range 6, 2 / eta * (z x * oG x_1 x i) = ∑ i_1 ∈ range 308, 2 / et2 * (z i_1 * og i_1 i) + ∑ A ∈ range 6, ∑ i_1 ∈ range 308, 2 / eta * (z i_1 * oG A i_1 i) -/ rw [sum_comm]
  rw [sum_range_succ, sum_range_succ, sum_range_succ, show oM 8 = pS from rfl, show oR 8 = oP from rfl, show oR 7 = oP from rfl, show oLe 7 = oP from rfl,
    show oR 6 = og from rfl, show oLe 6 = og from rfl, show oM 6 = fun i j => -(1/et2) * pY i j from rfl,
    show oM 7 = fun i j => (1-1/et2)*(pT i j + kap*pS i j) + kk*pS i j - (1+1/eta)*∑ A ∈ range 6, pW A i j by ext i j; /-> i j : ℕ  ⊢ oM 7 i j = (1 - 1 / et2) * (pT i j + kap * pS i j) + kk * pS i j - (1 + 1 / eta) * ∑ A ∈ range 6, pW A i j -/ simp [oM, oT_eq],
    bil_sub, bil_add, bil_mul, bil_mul, bil_mul, bil_mul, bil_sum,
    sum_congr rfl (g := fun A => -(1/eta) * bil oN (pO A) (cmb 308 (oG A) z) (cmb 308 (oG A) z)) (fun A h => by
      --> Q : … ≤ ∑ x ∈ range 6, bil oN (oM x) (cmb 308 (oLe x) z) (cmb 308 (oR x) z) + -(1 / et2) * bil oN pY (cmb 308 og z) (cmb 308 og z) + ((1 - 1 / et2) * bil oN (fun i j => pT i j + kap * pS i j) (cmb 308 oP z) (cmb 308 oP z) + kk * bil oN pS (cmb 308 oP z) (cmb 308 oP z) - (1 + 1 / eta) * ∑ t ∈ range 6, bil oN (pW t) (cmb 308 oP z) (cmb 308 oP z)) + bil oN pS (cmb 308 (oLe 8) z) (cmb 308 oP z)
      --> A : ℕ;  h : A ∈ range 6
      --> ⊢ bil oN (oM A) (cmb 308 (oLe A) z) (cmb 308 (oR A) z) = -(1 / eta) * bil oN (pO A) (cmb 308 (oG A) z) (cmb 308 (oG A) z)
      have h := mem_range.1 h
      --> h : A < 6
      rw [← bil_mul]; unfold oLe oM oR; simp only [oT_eq, h, show A < 8 by omega, if_true]), ← mul_sum] at Q
  --> Q : … ≤ -(1 / eta) * ∑ i ∈ range 6, bil oN (pO i) (cmb 308 (oG i) z) (cmb 308 (oG i) z) + -(1 / et2) * bil oN pY (cmb 308 og z) (cmb 308 og z) + ((1 - 1 / et2) * bil oN (fun i j => pT i j + kap * pS i j) (cmb 308 oP z) (cmb 308 oP z) + kk * bil oN pS (cmb 308 oP z) (cmb 308 oP z) - (1 + 1 / eta) * ∑ t ∈ range 6, bil oN (pW t) (cmb 308 oP z) (cmb 308 oP z)) + bil oN pS (cmb 308 (oLe 8) z) (cmb 308 oP z)
  generalize cmb 308 oP z = P at *
  --> P : ℕ → ℝ
  --> Q : … ≤ … + ((1 - 1 / et2) * bil oN (fun i j => pT i j + kap * pS i j) P P + kk * bil oN pS P P - (1 + 1 / eta) * ∑ t ∈ range 6, bil oN (pW t) P P) + bil oN pS (cmb 308 (oLe 8) z) P
  --> M8 : ∀ (i : ℕ), cmb 308 (oMR 8) z i = ∑ j ∈ range oN, P j * pS i j
  --> eg : ∀ (i : ℕ), cmb 308 og z i = ∑ A ∈ range 6, cmb 308 (oG A) z i - kk * P i + …
  generalize cmb 308 og z = g at *
  --> g : ℕ → ℝ
  --> el : ∀ (i : ℕ), cmb 308 (oLe 8) z i = 2 / et2 * g i + ∑ A ∈ range 6, 2 / eta * cmb 308 (oG A) z i
  --> Q : … ≤ … + -(1 / et2) * bil oN pY g g + … + bil oN pS (cmb 308 (oLe 8) z) P
  --> eg : ∀ (i : ℕ), g i = ∑ A ∈ range 6, cmb 308 (oG A) z i - kk * P i + if i < 308 then cmb 308 oL z i else 0
  obtain ⟨q, hq, rfl⟩ : ∃ q, Trial q ∧ u = fun x => ex P x + 1 * q x := ⟨fun x => u x - ex P x, by fun_prop, by simp⟩
  --> ⊢ ((eu * ∫ (x : Space), (fun x => ex P x + 1 * q x) x ^ 2) + bil 308 oH (fun i => ∫ (x : Space), b i x * (fun x => ex P x + 1 * q x) x) fun i => ∫ (x : Space), b i x * (fun x => ex P x + 1 * q x) x) ≤ form₁ vv (fun x => ex P x + 1 * q x) fun x => ex P x + 1 * q x
  have lin {f} (hf : Trial f) (t : ℝ) : ∫ x, f x * (ex P x + t*q x) = (∫ x, f x * ex P x) + t*∫ x, f x * q x := by
    simp only [mul_add, mul_left_comm _ t]; /-> ⊢ ∫ (x : Space), f x * ex P x + t * (f x * q x) = (∫ (x : Space), f x * ex P x) + t * ∫ (x : Space), f x * q x -/ sint
  have S (c d) : bil oN pS c d = ∫ x, ex c x * ex d x := by simpa using (ex_V (V := fun _ => 1) (by fun_prop) c d (M := pS) (by simp [b_S])).symm
  have q0 (m) (hm : m ∈ range 308) : ∫ x, b m x * q x = 0 := by
    have := hz m hm
    --> this : ∫ (x : Space), b m x * (fun x => ex P x + 1 * q x) x = cmb 308 (oMR 8) z m
    have k := ex_int P (b_trial m)
    --> k : ∫ (x : Space), ex P x * b m x = ∑ i ∈ range oN, P i * ∫ (x : Space), b i x * b m x
    simp only [mul_comm _ (b m _), b_S] at k
    --> k : ∫ (x : Space), b m x * ex P x = ∑ x ∈ range oN, P x * pS m x
    rw [lin (b_trial m), M8, k] at this; /-> this : ∑ x ∈ range oN, P x * pS m x + 1 * ∫ (x : Space), b m x * q x = ∑ j ∈ range oN, P j * pS m j -/ linarith
  have C := crude HY HR HC hq q0
  --> C : (1 + eta) * ∑ A ∈ range 6, ∫ (x : Space), wn A x * (q x * q x) ≤ (1 - et2) * A0 q q + kk * ∫ (x : Space), q x * q x
  obtain ⟨-, -, ⟨e1, e2, -⟩, -⟩ := HC
  --> e1 : 0 < eta;  e2 : 0 < et2
  have Wk : Weight fun _ : Space => kap := by fun_prop
  --> Wk : Weight fun x => kap
  have Asq (t : ℝ) : A0 (fun x => ex P x + t*q x) (fun x => ex P x + t*q x) = A0 (ex P) (ex P) + 2*t*A0 (ex P) q + t^2*A0 q q := by
    have T : ∀ i ∈ (univ : Finset (Fin 2)), Trial (![ex P, q] i) := by simp [hq, ex_trial]
    have := form₁_sum_sum Wk _ _ ![1,t] ![1,t] T T
    --> this : (form₁ (fun x => kap) (fun x => ∑ i, ![1, t] i * ![ex P, q] i x) fun x => ∑ j, ![1, t] j * ![ex P, q] j x) = ∑ i, ∑ j, ![1, t] i * form₁ (fun x => kap) (![ex P, q] i) (![ex P, q] j) * ![1, t] j
    simp [show form₁ (fun _ => kap) q (ex P) = form₁ (fun _ => kap) (ex P) q from form₁_comm] at this
    --> this : (form₁ (fun x => kap) (fun x => ex P x + t * q x) fun x => ex P x + t * q x) = form₁ (fun x => kap) (ex P) (ex P) + form₁ (fun x => kap) (ex P) q * t + (t * form₁ (fun x => kap) (ex P) q + t * form₁ (fun x => kap) q q * t)
    unfold A0; rw [this]; /-> ⊢ form₁ (fun x => kap) (ex P) (ex P) + form₁ (fun x => kap) (ex P) q * t + (t * form₁ (fun x => kap) (ex P) q + t * form₁ (fun x => kap) q q * t) = form₁ (fun x => kap) (ex P) (ex P) + 2 * t * form₁ (fun x => kap) (ex P) q + t ^ 2 * form₁ (fun x => kap) q q -/ ring
  have Ap : A0 (ex P) (ex P) = bil oN (fun i j => pT i j + kap*pS i j) P P := by
    unfold A0 ex; rw [form₁_sum_sum Wk _ _ _ _ (fun _ _ => b_trial _) (fun _ _ => b_trial _)]
    --> ⊢ ∑ i ∈ range oN, ∑ j ∈ range oN, P i * form₁ (fun x => kap) (b i) (b j) * P j = …
    simp only [b_form Wk, integral_const_mul, b_S, bil]
  have Y : _ ≤ _ + bil oN pY g g := yuk HY (range oN) (fun i => i) g (u := fun x => ex P x + et2*q x) (by fun_prop)
  --> Y : 2 * ∑ i ∈ range oN, g i * ∫ (x : Space), b i x * (ex P x + et2 * q x) ≤ (A0 (fun x => ex P x + et2 * q x) fun x => ex P x + et2 * q x) + bil oN pY g g
  rw [← ex_int _ (by fun_prop), lin (ex_trial _), Asq] at Y
  --> Y : 2 * ((∫ (x : Space), ex g x * ex P x) + et2 * ∫ (x : Space), ex g x * q x) ≤ A0 (ex P) (ex P) + 2 * et2 * A0 (ex P) q + et2 ^ 2 * A0 q q + bil oN pY g g
  choose γ γ1 γ2 using gwt
  --> γ : ℝ → Space → Space → ℝ;  γ1 : ∀ (a : ℝ) (C : Space), Weight (γ a C)
  --> γ2 : ∀ (a : ℝ) (C x : Space), rexp (-|a| * ‖x - C‖ ^ 2) = γ a C x
  have bG (a i j A) := b_G (abs_nonneg a) i j A
  --> bG : ∀ (a : ℝ) (i j A : ℕ), ∫ (x : Space), rexp (-|a| * ‖x - pt (nX A)‖ ^ 2) * (b i x * b j x) = pS i j * gg |a| (pw i j) (pdn i j A)
  simp only [γ2] at bG
  --> bG : ∀ (a : ℝ) (i j A : ℕ), ∫ (x : Space), γ a (pt (nX A)) x * (b i x * b j x) = …
  have Wp (A) := ex_V (wn_wt A) P P (M := pW A) fun i j => by
    --> A i j : ℕ  ⊢ ∫ (x : Space), wn A x * (b i x * b j x) = pW A i j
    simp only [wn, wr, scr, γ2, add_mul, sub_mul, sum_mul, mul_assoc]; sint; simp only [bG, b_C, b_S]; /-> ⊢ rZ A * (pS i j * cb (pw i j) (pdn i j A)) - ∑ x ∈ range 36, sc A x * (pS i j * gg |sa x| (pw i j) (pdn i j A)) + wd A * pS i j = pW A i j -/ rfl
  --> Wp : ∀ (A : ℕ), ∫ (x : Space), wn A x * (ex P x * ex P x) = bil oN (pW A) P P
  have B := sum_le_sum (s := range 6) fun A h => show 2*∫ x, ex (cmb 308 (oG A) z) x * (ex P x + -eta*q x) ≤
      (∫ x, wn A x * ((ex P x + -eta*q x)*(ex P x + -eta*q x))) + bil oN (pO A) (cmb 308 (oG A) z) (cmb 308 (oG A) z) by
    have w : Weight fun x => om A ‖x-pt (nX A)‖ := (om_wt A).comp (A := fun x => x - pt (nX A)) (by fun_prop)
    rw [← ex_V w _ _ (M := pO A) fun i j => by simp only [om, γ2, sum_mul, mul_assoc]; sint; simp only [bG]; rfl, ← integral_const_mul, ← integral_add (by fun_prop) (by fun_prop)]
    --> ⊢ ∫ (a : Space), 2 * (ex (cmb 308 (oG A) z) a * (ex P a + -eta * q a)) ≤ ∫ (a : Space), wn A a * ((ex P a + -eta * q a) * (ex P a + -eta * q a)) + om A ‖a - pt (nX A)‖ * (ex (cmb 308 (oG A) z) a * ex (cmb 308 (oG A) z) a)
    refine integral_mono_ae (by fun_prop) (by fun_prop) ?_
    --> ⊢ (fun a => …) ≤ᵐ[volume] fun a => …
    filter_upwards [volume.ae_ne (pt (nX A))] with x hx
    --> x : Space;  hx : x ≠ pt (nX A)
    --> ⊢ 2 * (ex (cmb 308 (oG A) z) x * (ex P x + -eta * q x)) ≤ wn A x * ((ex P x + -eta * q x) * (ex P x + -eta * q x)) + om A ‖x - pt (nX A)‖ * (ex (cmb 308 (oG A) z) x * ex (cmb 308 (oG A) z) x)
    exact rad HR (by have := mem_range.1 h; omega) (norm_pos_iff.2 (sub_ne_zero.2 hx)) _ _
  --> B : ∑ i ∈ range 6, 2 * ∫ (x : Space), ex (cmb 308 (oG i) z) x * (ex P x + -eta * q x) ≤ ∑ i ∈ range 6, ((∫ (x : Space), wn i x * ((ex P x + -eta * q x) * (ex P x + -eta * q x))) + bil oN (pO i) (cmb 308 (oG i) z) (cmb 308 (oG i) z))
  simp only [lin (ex_trial _), V_sq (wn_wt _) (ex_trial _) hq, Wp, sum_add_distrib, ← mul_sum] at B
  --> B : 2 * ((∑ x ∈ range 6, ∫ (x_1 : Space), ex (cmb 308 (oG x) z) x_1 * ex P x_1) + -eta * ∑ i ∈ range 6, ∫ (x : Space), ex (cmb 308 (oG i) z) x * q x) ≤ ((∑ x ∈ range 6, bil oN (pW x) P P + 2 * -eta * ∑ i ∈ range 6, ∫ (x : Space), wn i x * (ex P x * q x)) + (-eta) ^ 2 * ∑ i ∈ range 6, ∫ (x : Space), wn i x * (q x * q x)) + ∑ x ∈ range 6, bil oN (pO x) (cmb 308 (oG x) z) (cmb 308 (oG x) z)
  have G : ∫ x, ex g x * q x = (∑ A ∈ range 6, ∫ x, ex (cmb 308 (oG A) z) x * q x) - kk * ∫ x, ex P x * q x := by
    simp only [ex_int _ hq]; rw [sum_comm, mul_sum, ← sum_sub_distrib]; scg
    --> x✝¹ : ℕ;  x✝ : x✝¹ ∈ range oN
    --> ⊢ g x✝¹ * ∫ (x : Space), b x✝¹ x * q x = (∑ x ∈ range 6, cmb 308 (oG x) z x✝¹ * ∫ (x : Space), b x✝¹ x * q x) - kk * (P x✝¹ * ∫ (x : Space), b x✝¹ x * q x)
    rw [eg, ← sum_mul]; split_ifs with h; simp [q0 _ (mem_range.2 h)]; /-> h : ¬x✝¹ < 308  ⊢ (∑ A ∈ range 6, cmb 308 (oG A) z x✝¹ - kk * P x✝¹ + 0) * ∫ (x : Space), b x✝¹ x * q x = ((∑ A ∈ range 6, cmb 308 (oG A) z x✝¹) * ∫ (x : Space), b x✝¹ x * q x) - … -/ ring
  have L : ∫ x, ex (cmb 308 (oLe 8) z) x * ex P x = 2/et2 * (∫ x, ex g x * ex P x) + 2/eta * ∑ A ∈ range 6, ∫ x, ex (cmb 308 (oG A) z) x * ex P x := by
    simp only [ex_int _ (ex_trial P), el, add_mul, sum_add_distrib, sum_mul, mul_sum, mul_assoc]; /-> ⊢ ∑ x ∈ range oN, 2 / et2 * (g x * ∫ (x_1 : Space), b x x_1 * ex P x_1) + ∑ x ∈ range oN, ∑ x_1 ∈ range 6, 2 / eta * (cmb 308 (oG x_1) z x * ∫ (x_2 : Space), b x x_2 * ex P x_2) = ∑ i ∈ range oN, 2 / et2 * (g i * ∫ (x : Space), b i x * ex P x) + ∑ x ∈ range 6, ∑ i ∈ range oN, 2 / eta * (cmb 308 (oG x) z i * ∫ (x : Space), b i x * ex P x) -/ rw [sum_comm]
  have F {u} (hu : Trial u) : form₁ vv u u = eu * (∫ x, u x^2) + A0 u u + kk * (∫ x, 1 * (u x * u x)) - ∑ A ∈ range 6, ∫ x, wn A x * (u x*u x) := by
    rw [form₁_self vv_wt hu, A0_self hu]; simp only [vv, sum_mul, sub_mul, sq]; sint
    --> ⊢ (∫ (x : Space), gradSq u x) / 2 + ∑ x ∈ range 6, ((wd x * ∫ (a : Space), u a * u a) - ∫ (a : Space), wn x a * (u a * u a)) = (eu * ∫ (x : Space), u x * u x) + ((∫ (x : Space), gradSq u x) / 2 + kap * ∫ (x : Space), u x * u x) + kk * (1 * ∫ (x : Space), u x * u x) - …
    simp only [sum_sub_distrib, ← sum_mul, kk]; /-> ⊢ (∫ (x : Space), gradSq u x) / 2 + (((∑ i ∈ range 6, wd i) * ∫ (a : Space), u a * u a) - ∑ x ∈ range 6, ∫ (a : Space), wn x a * (u a * u a)) = (eu * ∫ (a : Space), u a * u a) + … + (∑ i ∈ range 6, wd i - eu - kap) * (1 * ∫ (x : Space), u x * u x) - … -/ ring
  rw [S, S, L, ← Ap] at Q
  --> Q : … ≤ … + (((1 - 1 / et2) * A0 (ex P) (ex P) + kk * ∫ (x : Space), ex P x * ex P x) - …) + ((2 / et2 * ∫ (x : Space), ex g x * ex P x) + 2 / eta * ∑ A ∈ range 6, ∫ (x : Space), ex (cmb 308 (oG A) z) x * ex P x)
  grw [Q]; rw [F hu, Asq, V_sq (V := fun _ => 1) (by fun_prop) (ex_trial _) hq]
  simp only [V_sq (wn_wt _) (ex_trial _) hq, Wp, sum_add_distrib, ← mul_sum]
  simp only [one_mul]; rw [G] at Y
  --> Y : 2 * ((∫ (x : Space), ex g x * ex P x) + et2 * ((∑ A ∈ range 6, ∫ (x : Space), ex (cmb 308 (oG A) z) x * q x) - kk * ∫ (x : Space), ex P x * q x)) ≤ …
  --> ⊢ (long)
  linear_combination (norm := skip) C + (1/et2)*Y + (1/eta)*B
  apply le_of_eq; field_simp; ring
end W
end
end

-- Module Baz
def Baz.Facts : Prop :=
  (∀ «m» : ℕ, «m» < (Numerics.«ng») → (((Numerics.«gc» «m») < (3 : ℕ)) ∧ (((Numerics.«gi» «m») < (308 : ℕ)) ∧ ((Numerics.«gj» «m») < (308 : ℕ))))) ∧
  (∀ «m» : ℕ, «m» < (Numerics.«ng») → (∀ «j» : ℕ, «j» < (Numerics.«nr» «m») → (∀ «k» : ℕ, «k» < (Numerics.«rl» «m» «j») → (((Numerics.«qa» ((Numerics.«rs» «m» «j») + «k»)) = (Numerics.«ro» «m» «j»)) ∧ (((Numerics.«qc» ((Numerics.«rs» «m» «j») + «k»)) = (Numerics.«gc» «m»)) ∧ (((Numerics.«ro» «m» «j») < (308 : ℕ)) ∧ ((Numerics.«qb» ((Numerics.«rs» «m» «j») + «k»)) < (308 : ℕ)))))))) ∧
  (∀ «s» : ℕ, «s» < (2 : ℕ) → (Numerics.psd (308 : ℕ) fun «i» «j» : ℕ => (((∑ «p» ∈ Finset.range (308 : ℕ), ((Numerics.«gB» «s» «i» «p») * (Numerics.«gB» «s» «j» «p»))) - (Numerics.«pS» «i» «j»)) - ((0.00000000000001 : ℝ) * (Numerics.«dl» «i» «j»))))) ∧
  True
section
noncomputable section
namespace W
open QM Real Finset Numerics
lemma gl_ok {s p} (hs : s < 2) (hp : p < 308) : gl s p < 616 ∧ spn (gl s p) = s ∧ lo (gl s p) = p := by
  unfold spn lo gl; split_ifs <;> omega
lemma gl_inv (r) : gl (spn r) (lo r) = r := by unfold gl spn lo; split_ifs <;> first | omega | contradiction
lemma spn_lt (r) : spn r < 2 := by unfold spn; /-> ⊢ (if r < 34 then 0 else if r < 43 then 1 else if r < 317 then 0 else 1) < 2 -/ split_ifs <;> omega
lemma lo_lt {r} (h : r < 616) : lo r < 308 := by unfold lo; /-> ⊢ (if r < 34 then r else if r < 43 then r - 34 else if r < 317 then r - 9 else r - 308) < 308 -/ split_ifs <;> omega
lemma sum_sp {s} (hs : s < 2) (f : ℕ → ℝ) : ∑ r ∈ range 616, (if spn r = s then f r else 0) = ∑ p ∈ range 308, f (gl s p) := by
  rw [← sum_filter]
  --> ⊢ ∑ a ∈ range 616 with spn a = s, f a = ∑ p ∈ range 308, f (gl s p)
  refine sum_nbij' lo (gl s) ?_ ?_ ?_ ?_ ?_ <;> simp only [mem_filter, mem_range]
  --> ⊢ ∀ (a : ℕ), a < 616 ∧ spn a = s → lo a < 308
  · exact fun a h => lo_lt h.1
  --> ⊢ ∀ a < 308, gl s a < 616 ∧ spn (gl s a) = s
  · exact fun a h => ⟨(gl_ok hs h).1, (gl_ok hs h).2.1⟩
  --> ⊢ ∀ (a : ℕ), a < 616 ∧ spn a = s → gl s (lo a) = a
  · rintro a ⟨-, rfl⟩; /-> a : ℕ;  hs : spn a < 2  ⊢ gl (spn a) (lo a) = a -/ exact gl_inv a
  --> ⊢ ∀ a < 308, lo (gl s a) = a
  · exact fun a h => (gl_ok hs h).2.2
  --> ⊢ ∀ (a : ℕ), a < 616 ∧ spn a = s → f a = f (gl s (lo a))
  · rintro a ⟨-, rfl⟩; /-> a : ℕ;  hs : spn a < 2  ⊢ f a = f (gl (spn a) (lo a)) -/ rw [gl_inv]
lemma sum_sp2 {s t} (hs : s < 2) (ht : t < 2) (f g : ℕ → ℕ → ℝ) : ∑ r ∈ range 616, ∑ u ∈ range 616, (if spn r = s ∧ spn u = t then f (lo r) (lo u) else 0) * g r u =
    ∑ p ∈ range 308, ∑ q ∈ range 308, f p q * g (gl s p) (gl t q) := by
  simp only [ite_and, ite_mul, zero_mul, sum_ite_irrel, sum_const_zero, sum_sp hs, sum_sp ht]
  --> ⊢ ∑ p ∈ range 308, ∑ p_1 ∈ range 308, f (lo (gl s p)) (lo (gl t p_1)) * g (gl s p) (gl t p_1) = …
  refine sum_congr rfl fun p hp => sum_congr rfl fun q hq => ?_
  --> p : ℕ;  hp : p ∈ range 308;  q : ℕ;  hq : q ∈ range 308
  --> ⊢ f (lo (gl s p)) (lo (gl t q)) * g (gl s p) (gl t q) = f p q * g (gl s p) (gl t q)
  rw [(gl_ok hs (mem_range.1 hp)).2.2, (gl_ok ht (mem_range.1 hq)).2.2]
lemma sum_blk (f g : ℕ → ℕ → ℝ) (F : ℕ → ℕ → ℕ → ℝ) (h : ∀ r u, f r u = if spn r = spn u then F (spn r) (lo r) (lo u) else 0) :
    ∑ r ∈ range 616, ∑ u ∈ range 616, f r u * g r u = ∑ s ∈ range 2, ∑ p ∈ range 308, ∑ q ∈ range 308, F s p q * g (gl s p) (gl s q) := by
  rw [← sum_congr rfl fun s hs => sum_sp2 (mem_range.1 hs) (mem_range.1 hs) (F s) g, ← sum_comm_cycle]
  --> ⊢ … = ∑ x ∈ range 616, ∑ y ∈ range 616, ∑ z ∈ range 2, (if spn x = z ∧ spn y = z then F z (lo x) (lo y) else 0) * g x y
  scg; scg; simp only [h, ite_and, ite_mul, zero_mul, sum_ite_eq, mem_range, spn_lt, if_true]; /-> x✝³ : ℕ;  x✝² : x✝³ ∈ range 616;  x✝¹ : ℕ;  x✝ : x✝¹ ∈ range 616  ⊢ (if spn x✝³ = spn x✝¹ then F (spn x✝³) (lo x✝³) (lo x✝¹) * g x✝³ x✝¹ else 0) = if spn x✝¹ = spn x✝³ then F (spn x✝³) (lo x✝³) (lo x✝¹) * g x✝³ x✝¹ else 0 -/ simp only [eq_comm]
lemma modes (H : Baz.Facts) (s) : ∃ φ : ℕ → Space → ℝ, (∀ p, Trial (φ p)) ∧ (s < 2 → (∀ i < 308, ∀ x, b i x = ∑ p ∈ range 308, gB s i p * φ p x) ∧
    psd 308 fun p q => dl p q - ∫ x, φ p x * φ q x) := by
  by_cases hs : s < 2; swap; /-> hs : ¬s < 2 -/ exact ⟨b, b_trial, fun h => (hs h).elim⟩
  --> hs : s < 2
  have P (x : ℕ → ℝ) : (∫ y, (∑ i ∈ range 308, x i * b i y) * ∑ i ∈ range 308, x i * b i y) + 0.00000000000001 * ∑ i ∈ range 308, x i^2 ≤ ∑ p ∈ range 308, (∑ i ∈ range 308, gB s i p * x i)^2 := by
    have := H.2.2.1 s hs x
    rw [integral_sum_mul_sum _ _ _ _ (by intros; /-> a✝¹ : i✝ ∈ range 308;  a✝ : j✝ ∈ range 308  ⊢ Integrable (fun x => b i✝ x * b j✝ x) volume -/ fun_prop)]
    --> ⊢ ∑ i ∈ range 308, ∑ j ∈ range 308, (x i * ∫ (x : Space), b i x * b j x) * x j + 1e-14 * ∑ i ∈ range 308, x i ^ 2 ≤ …
    simp +contextual only [mul_sub, sub_mul, sum_sub_distrib, sub_sub, sub_nonneg, mul_add, add_mul, sum_add_distrib, dl_eq, mul_ite, ite_mul, mul_zero, zero_mul, sum_ite_eq, if_true] at this
    --> this : ∑ x_1 ∈ range 308, ∑ x_2 ∈ range 308, x x_1 * pS x_1 x_2 * x x_2 + ∑ x_1 ∈ range 308, x x_1 * (1e-14 * 1) * x x_1 ≤ ∑ x_1 ∈ range 308, ∑ x_2 ∈ range 308, (x x_1 * ∑ p ∈ range 308, gB s x_1 p * gB s x_2 p) * x x_2
    refine le_of_eq_of_le ?_ (this.trans_eq ?_)
    --> ⊢ … = ∑ x_1 ∈ range 308, ∑ x_2 ∈ range 308, x x_1 * pS x_1 x_2 * x x_2 + ∑ x_1 ∈ range 308, x x_1 * (1e-14 * 1) * x x_1
    · simp only [b_S, mul_sum]; rw [add_right_inj]; scg; /-> x✝ : x✝¹ ∈ range 308  ⊢ 1e-14 * x x✝¹ ^ 2 = x x✝¹ * (1e-14 * 1) * x x✝¹ -/ ring
    --> ⊢ ∑ x_1 ∈ range 308, ∑ x_2 ∈ range 308, (x x_1 * ∑ p ∈ range 308, gB s x_1 p * gB s x_2 p) * x x_2 = …
    · simp only [sq, sum_mul_sum]; simp only [mul_sum, sum_mul]; rw [sum_comm_cycle]; scg; scg; scg; /-> x✝⁴ : x✝⁵ ∈ range 308;  x✝² : x✝³ ∈ range 308;  x✝ : x✝¹ ∈ range 308  ⊢ x x✝³ * (gB s x✝³ x✝⁵ * gB s x✝¹ x✝⁵) * x x✝¹ = gB s x✝³ x✝⁵ * x x✝³ * (gB s x✝¹ x✝⁵ * x x✝¹) -/ ring
  obtain ⟨Z, hZ⟩ := exists_inv 308 (fun p i => gB s i p) fun x hx => by
    --> x : ℕ → ℝ;  hx : ∀ i ∈ range 308, ∑ j ∈ range 308, gB s j i * x j = 0  ⊢ ∑ i ∈ range 308, x i ^ 2 ≤ 0
    have := (P x).trans_eq (sum_eq_zero fun p hp => by rw [hx p hp]; /-> p : ℕ;  hp : p ∈ range 308  ⊢ 0 ^ 2 = 0 -/ simp)
    --> this : (∫ (y : Space), (∑ i ∈ range 308, x i * b i y) * ∑ i ∈ range 308, x i * b i y) + 1e-14 * ∑ i ∈ range 308, x i ^ 2 ≤ 0
    linarith [show 0 ≤ ∫ y, (∑ i ∈ range 308, x i * b i y) * ∑ i ∈ range 308, x i * b i y from integral_nonneg fun _ => mul_self_nonneg _]
  --> Z : ℕ → ℕ → ℝ
  --> hZ : ∀ i ∈ range 308, ∀ k ∈ range 308, ∑ j ∈ range 308, gB s j i * Z j k = dl i k ∧ ∑ j ∈ range 308, Z i j * gB s k j = dl i k
  refine ⟨fun p x => ∑ i ∈ range 308, Z i p * b i x, fun p => by fun_prop, fun _ => ⟨fun i hi x => ?_, fun x => ?_⟩⟩
  --> i : ℕ;  hi : i < 308;  x : Space
  --> ⊢ b i x = ∑ p ∈ range 308, gB s i p * (fun p x => ∑ i ∈ range 308, Z i p * b i x) p x
  · simp only [mul_sum, ← mul_assoc]; simp only [mul_comm (gB _ _ _)]; rw [sum_comm]
    --> ⊢ b i x = ∑ y ∈ range 308, ∑ x_1 ∈ range 308, Z y x_1 * gB s i x_1 * b y x
    simp +contextual only [← sum_mul, fun j hj => (hZ j hj i (mem_range.2 hi)).2]; /-> ⊢ b i x = ∑ x_1 ∈ range 308, dl x_1 i * b x_1 x -/ simp [dl_eq, hi]
  --> x : ℕ → ℝ
  simp +contextual only [mul_sub, sub_mul, sum_sub_distrib, sub_nonneg, dl_eq, mul_ite, ite_mul, mul_zero, zero_mul, sum_ite_eq, if_true]
  --> ⊢ ∑ x_1 ∈ range 308, ∑ x_2 ∈ range 308, (x x_1 * ∫ (x : Space), (∑ i ∈ range 308, Z i x_1 * b i x) * ∑ i ∈ range 308, Z i x_2 * b i x) * x x_2 ≤ ∑ x_1 ∈ range 308, x x_1 * 1 * x x_1
  rw [← integral_sum_mul_sum _ _ _ _ (by intros; /-> a✝¹ : i✝ ∈ range 308;  a✝ : j✝ ∈ range 308  ⊢ Integrable (fun x => (∑ i ∈ range 308, Z i i✝ * b i x) * ∑ i ∈ range 308, Z i j✝ * b i x) volume -/ fun_prop)]
  --> ⊢ ∫ (x_1 : Space), (∑ i ∈ range 308, x i * ∑ i_1 ∈ range 308, Z i_1 i * b i_1 x_1) * ∑ j ∈ range 308, x j * ∑ i ∈ range 308, Z i j * b i x_1 ≤ …
  refine le_of_eq_of_le ?_ ((le_of_add_le_of_nonneg_left (P fun i => ∑ p ∈ range 308, Z i p * x p) (by positivity)).trans_eq ?_)
  --> ⊢ … = ∫ (y : Space), (∑ i ∈ range 308, (∑ p ∈ range 308, Z i p * x p) * b i y) * ∑ i ∈ range 308, (∑ p ∈ range 308, Z i p * x p) * b i y
  · congr 1; ext y; rw [← sq, ← sq]; congr 1; simp only [mul_sum, sum_mul]; rw [sum_comm]; scg; scg; /-> y : Space;  x✝² : x✝³ ∈ range 308;  x✝ : x✝¹ ∈ range 308  ⊢ x x✝¹ * (Z x✝³ x✝¹ * b x✝³ y) = Z x✝³ x✝¹ * x x✝¹ * b x✝³ y -/ ring
  --> ⊢ ∑ p ∈ range 308, (∑ i ∈ range 308, gB s i p * ∑ p ∈ range 308, Z i p * x p) ^ 2 = …
  · refine sum_congr rfl fun p hp => ?_
    --> p : ℕ;  hp : p ∈ range 308
    --> ⊢ (∑ i ∈ range 308, gB s i p * ∑ p ∈ range 308, Z i p * x p) ^ 2 = x p * 1 * x p
    simp only [mul_sum, ← mul_assoc]; rw [sum_comm]
    --> ⊢ (∑ y ∈ range 308, ∑ x_1 ∈ range 308, gB s x_1 p * Z x_1 y * x y) ^ 2 = x p * 1 * x p
    simp +contextual only [← sum_mul, fun j hj => (hZ p hp j hj).1]; /-> ⊢ (∑ x_1 ∈ range 308, dl p x_1 * x x_1) ^ 2 = x p * 1 * x p -/ simp [dl_eq, mem_range.1 hp, sq]
def bb (i j : ℕ) (y : Config 2) : ℝ := b i (y 0) * b j (y 1)
@[fun_prop] lemma bb_r (i j) : Trial (bb i j) := by unfold bb; /-> ⊢ Trial fun y => b i (y 0) * b j (y 1) -/ fun_prop
def o2 (y : Config 2) : ℝ := om 6 ‖y 0 - y 1‖
@[fun_prop] lemma o2_wt : Weight o2 := (om_wt 6).comp (A := fun y : Config 2 => y 0 - y 1) (by fun_prop)
@[fun_prop] lemma w2_wt {N} (i j : Fin N) : Weight fun y : Config N => wr 6 ‖y i - y j‖ := (wr_wt 6).comp (A := fun y : Config N => y i - y j) (by fun_prop)
lemma gd_eq (i j k l) : ∫ y, o2 y * (bb i k y * bb j l y) = gd i j k l := by
  have I : Integrable fun y => o2 y * (bb i k y * bb j l y) := by fun_prop
  have mp := (volume_preserving_finTwoArrow Space).symm
  --> mp : MeasurePreserving (⇑MeasurableEquiv.finTwoArrow.symm) volume volume
  rw [← mp.integral_comp']
  --> ⊢ ∫ (x : Space × Space), o2 (MeasurableEquiv.finTwoArrow.symm x) * (bb i k (MeasurableEquiv.finTwoArrow.symm x) * bb j l (MeasurableEquiv.finTwoArrow.symm x)) = gd i j k l
  refine (integral_prod _ (mp.integrable_comp_of_integrable I)).trans (Eq.trans ?_ ((b_two i j k l (om_wt 6)).trans ?_))
  --> ⊢ ∫ (x : Space) (y : Space), ((fun y => o2 y * (bb i k y * bb j l y)) ∘ ⇑MeasurableEquiv.finTwoArrow.symm) (x, y) = ∫ (x : Space) (y : Space), b i x * b j x * (b k y * b l y) * om 6 ‖x - y‖
  · congr! 4; simp [o2, bb]; /-> x✝¹ x✝ : Space  ⊢ om 6 ‖x✝¹ - x✝‖ * (b i x✝¹ * b k x✝ * (b j x✝¹ * b l x✝)) = b i x✝¹ * b j x✝¹ * (b k x✝ * b l x✝) * om 6 ‖x✝¹ - x✝‖ -/ ring
  --> ⊢ pS i j * pS k l * ∫ (x : Space), om 6 ‖x - pt (pX k l)‖ * cl (pw i j + pw k l) (pt (pX i j)) x = gd i j k l
  · have p := add_pos (pw_pos i j) (pw_pos k l)
    --> p : 0 < pw i j + pw k l
    have T : Trial (cl (pw i j + pw k l) (pt (pX i j))) := by
      rw [funext (cl_e _ _)]; generalize pw i j + pw k l = s at p; /-> s : ℝ;  p : 0 < s  ⊢ Trial fun x => (c15 (π * s))⁻¹ * rexp (-s⁻¹ * ‖x - pt (pX i j)‖ ^ 2) -/ fun_prop (disch := positivity)
    simp only [om, sum_mul, mul_assoc (oc _ _)]
    --> ⊢ pS i j * pS k l * ∫ (x : Space), ∑ x_1 ∈ range (onn 6), oc 6 x_1 * (rexp (-|oa 6 x_1| * ‖x - pt (pX k l)‖ ^ 2) * …) = gd i j k l
    rw [integral_finsetSum]
    --> ⊢ pS i j * pS k l * ∑ i_1 ∈ range (onn 6), ∫ (a : Space), oc 6 i_1 * (rexp (-|oa 6 i_1| * ‖a - pt (pX k l)‖ ^ 2) * cl (pw i j + pw k l) (pt (pX i j)) a) = gd i j k l
    · simp only [integral_const_mul, cl_gauss p (abs_nonneg _), nsq_pt]; /-> ⊢ pS i j * pS k l * ∑ x ∈ range (onn 6), oc 6 x * gg |oa 6 x| (pw i j + pw k l) (dd (pX i j 0 - pX k l 0) (pX i j 1 - pX k l 1) (pX i j 2 - pX k l 2)) = gd i j k l -/ rfl
    --> ⊢ ∀ i_1 ∈ range (onn 6), Integrable (fun x => oc 6 i_1 * (rexp (-|oa 6 i_1| * ‖x - pt (pX k l)‖ ^ 2) * …)) volume
    · intro t _
      --> t : ℕ;  a✝ : t ∈ range (onn 6)
      --> ⊢ Integrable (fun x => oc 6 t * (rexp (-|oa 6 t| * ‖x - pt (pX k l)‖ ^ 2) * …)) volume
      have {g : Space → ℝ} (hg : Weight g) {f} (hf : Trial f) : Integrable fun x => oc 6 t * (g x * f x) := by fun_prop
      exact this (wt_gauss _ _) T
lemma gd_s (i j k l) : gd i j k l = gd k l i j := by
  simp only [gd, pdd, ← nsq_pt]; /-> ⊢ pS i j * pS k l * ∑ x ∈ range (onn 6), oc 6 x * gg |oa 6 x| (pw i j + pw k l) (‖pt (pX i j) - pt (pX k l)‖ ^ 2) = pS k l * pS i j * ∑ x ∈ range (onn 6), oc 6 x * gg |oa 6 x| (pw k l + pw i j) (‖pt (pX k l) - pt (pX i j)‖ ^ 2) -/ rw [norm_sub_rev, add_comm, mul_comm (pS i j)]
lemma gd_t (i j k l) : gd i j k l = gd j i l k := by simp only [← gd_eq, mul_comm (bb i _ _)]
def sg (c : ℕ) : ℝ := if c = 1 then 0 else 1
lemma baz2 (HR : Rad.Facts) (c) {ι} (s : Finset ι) (e : ι → ℕ) (f : ι → ℝ) {u : Config 2 → ℝ} (hu : Test u) (hP : c ≠ 1 → Pauli 2 u) :
    (1+sg c) * (2 * (∑ i ∈ s, f i * ∫ y, bb (qa (e i)) (qb (e i)) y * u y) - ∑ i ∈ s, ∑ j ∈ s, f i * gG c (e i) (e j) * f j) ≤ ∫ y, wr 6 ‖y 0 - y 1‖ * u y^2 := by
  obtain ⟨E, hE⟩ : ∃ E : ℕ → Config 2 → ℝ, ∀ x, E x = fun y => bb (qa x) (qb x) y - sg c * bb (qb x) (qa x) y := ⟨_, fun _ => rfl⟩
  have T (x) : Trial (E x) := by rw [hE]; /-> ⊢ Trial fun y => bb (qa x) (qb x) y - sg c * bb (qb x) (qa x) y -/ fun_prop
  have e1 (x) : ∫ y, E x y * u y = (1+sg c) * ∫ y, bb (qa x) (qb x) y * u y := by
    simp only [hE, sub_mul, mul_assoc]; sint
    --> ⊢ (∫ (a : Config 2), bb (qa x) (qb x) a * u a) - sg c * ∫ (a : Config 2), bb (qb x) (qa x) a * u a = …
    unfold sg; split_ifs with h; /-> h : c = 1  ⊢ … - 0 * … = (1 + 0) * … -/ ring
    --> h : ¬c = 1  ⊢ … - 1 * … = (1 + 1) * …
    have := (volume_preserving_arrowCongr' (Equiv.swap (0 : Fin 2) 1) (.refl Space) (.id _)).integral_comp' fun y => bb (qb x) (qa x) y * u y
    --> this : ∫ (x_1 : Fin 2 → Space), bb (qb x) (qa x) ((MeasurableEquiv.arrowCongr' (Equiv.swap 0 1) (MeasurableEquiv.refl Space)) x_1) * u ((MeasurableEquiv.arrowCongr' (Equiv.swap 0 1) (MeasurableEquiv.refl Space)) x_1) ∂volume = ∫ (y : Fin 2 → Space), bb (qb x) (qa x) y * u y ∂volume
    have k (y : Config 2) : MeasurableEquiv.arrowCongr' (Equiv.swap (0 : Fin 2) 1) (.refl Space) y = y ∘ Equiv.swap 0 1 := rfl
    rw [← this]; simp only [k, hP h 0 1 (by decide) (by decide)]
    --> ⊢ … - 1 * ∫ (x_1 : Fin 2 → Space), bb (qb x) (qa x) (x_1 ∘ ⇑(Equiv.swap 0 1)) * -u x_1 ∂volume = …
    simp [bb, integral_neg, mul_comm (b (qb x) _)]; /-> ⊢ (∫ (a : Config 2), b (qa x) (a 0) * b (qb x) (a 1) * u a) + ∫ (a : Fin 2 → Space), b (qa x) (a 0) * b (qb x) (a 1) * u a ∂volume = (1 + 1) * ∫ (y : Config 2), b (qa x) (y 0) * b (qb x) (y 1) * u y -/ ring
  have e2 (x z) : ∫ y, o2 y * (E x y * E z y) = (1+sg c) * gG c x z := by
    simp only [hE, sub_mul, mul_sub, mul_assoc, mul_left_comm _ (sg c)]; sint
    --> ⊢ ((∫ (a : Config 2), o2 a * (bb (qa x) (qb x) a * bb (qa z) (qb z) a)) - sg c * ∫ (a : Config 2), o2 a * (bb (qb x) (qa x) a * bb (qa z) (qb z) a)) - ((sg c * ∫ (a : Config 2), o2 a * (bb (qa x) (qb x) a * bb (qb z) (qa z) a)) - sg c * (sg c * ∫ (a : Config 2), o2 a * (bb (qb x) (qa x) a * bb (qb z) (qa z) a))) = (1 + sg c) * gG c x z
    simp only [gd_eq, gG, sg, gd_s (qb x) _ (qa x)]; /-> ⊢ gd (qa x) (qa z) (qb x) (qb z) - (if c = 1 then 0 else 1) * gd (qa x) (qb z) (qb x) (qa z) - ((if c = 1 then 0 else 1) * gd (qa x) (qb z) (qb x) (qa z) - (if c = 1 then 0 else 1) * ((if c = 1 then 0 else 1) * gd (qa x) (qa z) (qb x) (qb z))) = (1 + if c = 1 then 0 else 1) * (gd (qa x) (qa z) (qb x) (qb z) - if c = 1 then 0 else gd (qa x) (qb z) (qb x) (qa z)) -/ split_ifs <;> ring
  have : ∫ y, 2 * ∑ i ∈ s, f i * (E (e i) y * u y) ≤ ∫ y, (wr 6 ‖y 0 - y 1‖ * u y^2 + ∑ i ∈ s, ∑ j ∈ s, f i * f j * (o2 y * (E (e i) y * E (e j) y))) := by
    refine integral_mono_ae (by fun_prop) (by fun_prop) ?_
    --> ⊢ (fun y => …) ≤ᵐ[volume] fun y => …
    filter_upwards [ae_distinct] with y hy
    --> y : Config 2;  hy : ∀ (i j : Fin 2), i ≠ j → y i ≠ y j
    --> ⊢ 2 * ∑ i ∈ s, f i * (E (e i) y * u y) ≤ wr 6 ‖y 0 - y 1‖ * u y ^ 2 + ∑ i ∈ s, ∑ j ∈ s, f i * f j * (o2 y * (E (e i) y * E (e j) y))
    refine le_of_eq_of_le ?_ ((rad HR (A := 6) (by omega) (norm_pos_iff.2 (sub_ne_zero.2 (hy 0 1 (by decide)))) (∑ i ∈ s, f i * E (e i) y) (u y)).trans_eq ?_)
    --> ⊢ 2 * ∑ i ∈ s, f i * (E (e i) y * u y) = 2 * ((∑ i ∈ s, f i * E (e i) y) * u y)
    · simp only [sum_mul, mul_assoc]
    --> ⊢ wr 6 ‖y 0 - y 1‖ * (u y * u y) + om 6 ‖y 0 - y 1‖ * ((∑ i ∈ s, f i * E (e i) y) * ∑ i ∈ s, f i * E (e i) y) = …
    · rw [sq, sum_mul_sum, add_right_inj]; simp only [mul_sum, o2]; scg; scg; /-> x✝³ : ι;  x✝² : x✝³ ∈ s;  x✝¹ : ι;  x✝ : x✝¹ ∈ s  ⊢ om 6 ‖y 0 - y 1‖ * (f x✝³ * E (e x✝³) y * (f x✝¹ * E (e x✝¹) y)) = f x✝³ * f x✝¹ * (om 6 ‖y 0 - y 1‖ * (E (e x✝³) y * E (e x✝¹) y)) -/ ring
  sint at this
  --> this : 2 * ∑ x ∈ s, f x * ∫ (a : Config 2), E (e x) a * u a ≤ (∫ (a : Config 2), wr 6 ‖a 0 - a 1‖ * u a ^ 2) + ∑ x ∈ s, ∑ x_1 ∈ s, f x * f x_1 * ∫ (a : Config 2), o2 a * (E (e x) a * E (e x_1) a)
  refine le_of_eq_of_le ?_ (sub_le_iff_le_add.2 this)
  --> ⊢ … = (2 * ∑ x ∈ s, f x * ∫ (a : Config 2), E (e x) a * u a) - ∑ x ∈ s, ∑ x_1 ∈ s, f x * f x_1 * ∫ (a : Config 2), o2 a * (E (e x) a * E (e x_1) a)
  simp only [e1, e2, mul_sub, mul_sum]; congr 1; scg; ring; scg; scg; /-> x✝³ : ι;  x✝² : x✝³ ∈ s;  x✝¹ : ι;  x✝ : x✝¹ ∈ s  ⊢ (1 + sg c) * (f x✝³ * gG c (e x✝³) (e x✝¹) * f x✝¹) = f x✝³ * f x✝¹ * ((1 + sg c) * gG c (e x✝³) (e x✝¹)) -/ ring
def bz (G : ℕ → ℕ → ℕ → ℕ → ℝ) (m : ℕ) : ℝ :=
  2 * ∑ p ∈ range 308, ∑ q ∈ range 308, gF m p q * G (gI m) (gJ m) (gl ((gc m+1)/2) p) (gl (gc m/2) q) - ∑ n ∈ range ng, gQ m n * G (gI m) (gJ m) (gI n) (gJ n)
theorem bazley (HR : Rad.Facts) (H : Baz.Facts) {ψ : Config 18 → ℝ} (hψ : Test ψ) (hP : Pauli 13 ψ) (φ : ℕ → ℕ → Space → ℝ) (T : ∀ s p, Trial (φ s p))
    (hb : ∀ s < 2, ∀ i < 308, ∀ x, b i x = ∑ p ∈ range 308, gB s i p * φ s p x) (G : ℕ → ℕ → ℕ → ℕ → ℝ)
    (hG : ∀ s < 2, ∀ t < 2, ∀ p < 308, ∀ q < 308, ∀ r < 308, ∀ u < 308, G (gl s p) (gl t q) (gl s r) (gl t u) = spinRdm₂ 13 ψ s t (φ s p) (φ t q) (φ s r) (φ t u)) :
    ∑ m ∈ range ng, bz G m ≤ ∑ i, ∑ j ∈ Iio i, ∫ x, wr 6 ‖x i - x j‖ * ψ x^2 := by
  obtain ⟨h1, h2, -⟩ := H
  --> h1 : ∀ m < ng, gc m < 3 ∧ gi m < 308 ∧ gj m < 308
  --> h2 : ∀ m < ng, ∀ j < nr m, ∀ k < rl m j, qa (rs m j + k) = ro m j ∧ qc (rs m j + k) = gc m ∧ ro m j < 308 ∧ qb (rs m j + k) < 308
  have C (c) (hc : c < 3) : (1+sg c) * ∑ m ∈ range ng with gc m = c, bz G m ≤
      ∑ i with spin 13 i = (c+1)/2, ∑ j with spin 13 j = c/2 ∧ j ≠ i, ∫ x, wr 6 ‖x i - x j‖ * ψ x^2 := by
    have hs : (c+1)/2 < 2 := by omega
    have ht : c/2 < 2 := by omega
    have mS {m} (h : m ∈ {m ∈ range ng | gc m = c}) : m < ng ∧ gc m = c := by simpa using h
    refine le_of_eq_of_le ?_ (lift_pairs (I := {m ∈ range ng | gc m = c}.disjSum (range 308 ×ˢ range 308)) (w := fun y => wr 6 ‖y 0 - y 1‖)
      (M := fun x y => (1+sg c) * x.elim (fun m => y.elim (fun n => -gQ m n) fun p => 2 * gF m p.1 p.2) fun _ => 0)
      (f := fun x => φ ((c+1)/2) (x.elim gi Prod.fst)) (g := fun x => φ (c/2) (x.elim gj Prod.snd)) ((c+1)/2) (c/2) hP hψ (w2_wt 0 1)
      (fun _ _ => ⟨(T _ _).rapid, (T _ _).rapid⟩) fun u hu hp => ?_)
    all_goals
      simp only [mul_assoc (1+sg c), ← mul_sum]
      simp only [sum_disjSum, Sum.elim_inl, Sum.elim_inr, zero_mul, sum_const_zero, add_zero, sum_product, neg_mul, sum_neg_distrib, neg_add_eq_sub, mul_assoc (2:ℝ), ← mul_sum]
    --> ⊢ … = (1 + sg c) * ∑ x ∈ range ng with gc x = c, (2 * ∑ i ∈ range 308, ∑ i_1 ∈ range 308, gF x i i_1 * spinRdm₂ 13 ψ ((c + 1) / 2) (c / 2) (φ ((c + 1) / 2) (gi x)) (φ (c / 2) (gj x)) (φ ((c + 1) / 2) i) (φ (c / 2) i_1) - ∑ x_1 ∈ range ng with gc x_1 = c, gQ x x_1 * spinRdm₂ 13 ψ ((c + 1) / 2) (c / 2) (φ ((c + 1) / 2) (gi x)) (φ (c / 2) (gj x)) (φ ((c + 1) / 2) (gi x_1)) (φ (c / 2) (gj x_1)))
    · congr 1; refine sum_congr rfl fun m hm => ?_
      --> m : ℕ;  hm : m ∈ {m ∈ range ng | gc m = c}
      --> ⊢ bz G m = 2 * ∑ i ∈ range 308, ∑ i_1 ∈ range 308, gF m i i_1 * spinRdm₂ 13 ψ ((c + 1) / 2) (c / 2) (φ ((c + 1) / 2) (gi m)) (φ (c / 2) (gj m)) (φ ((c + 1) / 2) i) (φ (c / 2) i_1) - ∑ x ∈ range ng with gc x = c, gQ m x * spinRdm₂ 13 ψ ((c + 1) / 2) (c / 2) (φ ((c + 1) / 2) (gi m)) (φ (c / 2) (gj m)) (φ ((c + 1) / 2) (gi x)) (φ (c / 2) (gj x))
      replace hm := mS hm; obtain ⟨hm, rfl⟩ := hm
      --> hm : m < ng;  hc : gc m < 3;  hs : (gc m + 1) / 2 < 2;  ht : gc m / 2 < 2
      --> mS : ∀ {m_1 : ℕ}, m_1 ∈ {m_2 ∈ range ng | gc m_2 = gc m} → m_1 < ng ∧ gc m_1 = gc m
      --> ⊢ bz G m = 2 * ∑ i ∈ range 308, ∑ i_1 ∈ range 308, gF m i i_1 * spinRdm₂ 13 ψ ((gc m + 1) / 2) (gc m / 2) (φ ((gc m + 1) / 2) (gi m)) (φ (gc m / 2) (gj m)) (φ ((gc m + 1) / 2) i) (φ (gc m / 2) i_1) - ∑ x ∈ range ng with gc x = gc m, gQ m x * spinRdm₂ 13 ψ ((gc m + 1) / 2) (gc m / 2) (φ ((gc m + 1) / 2) (gi m)) (φ (gc m / 2) (gj m)) (φ ((gc m + 1) / 2) (gi x)) (φ (gc m / 2) (gj x))
      have g := hG _ hs _ ht _ (h1 m hm).2.1 _ (h1 m hm).2.2
      --> g : ∀ r < 308, ∀ u < 308, G (gl ((gc m + 1) / 2) (gi m)) (gl (gc m / 2) (gj m)) (gl ((gc m + 1) / 2) r) (gl (gc m / 2) u) = spinRdm₂ 13 ψ ((gc m + 1) / 2) (gc m / 2) (φ ((gc m + 1) / 2) (gi m)) (φ (gc m / 2) (gj m)) (φ ((gc m + 1) / 2) r) (φ (gc m / 2) u)
      refine congrArg₂ (2 * · - ·) (sum_congr rfl fun p hp => sum_congr rfl fun q hq => ?_) ?_
      --> p : ℕ;  hp : p ∈ range 308;  q : ℕ;  hq : q ∈ range 308
      --> ⊢ gF m p q * G (gI m) (gJ m) (gl ((gc m + 1) / 2) p) (gl (gc m / 2) q) = gF m p q * spinRdm₂ 13 ψ ((gc m + 1) / 2) (gc m / 2) (φ ((gc m + 1) / 2) (gi m)) (φ (gc m / 2) (gj m)) (φ ((gc m + 1) / 2) p) (φ (gc m / 2) q)
      · rw [gI, gJ, g p (mem_range.1 hp) q (mem_range.1 hq)]
      --> ⊢ ∑ n ∈ range ng, gQ m n * G (gI m) (gJ m) (gI n) (gJ n) = …
      · rw [sum_filter]; refine sum_congr rfl fun n hn => ?_
        --> n : ℕ;  hn : n ∈ range ng
        --> ⊢ … = if gc n = gc m then gQ m n * spinRdm₂ 13 ψ ((gc m + 1) / 2) (gc m / 2) (φ ((gc m + 1) / 2) (gi m)) (φ (gc m / 2) (gj m)) (φ ((gc m + 1) / 2) (gi n)) (φ (gc m / 2) (gj n)) else 0
        have k := h1 n (mem_range.1 hn)
        --> k : gc n < 3 ∧ gi n < 308 ∧ gj n < 308
        split_ifs with h
        --> h : gc n = gc m
        --> ⊢ gQ m n * G (gI m) (gJ m) (gI n) (gJ n) = gQ m n * spinRdm₂ 13 ψ ((gc m + 1) / 2) (gc m / 2) (φ ((gc m + 1) / 2) (gi m)) (φ (gc m / 2) (gj m)) (φ ((gc m + 1) / 2) (gi n)) (φ (gc m / 2) (gj n))
        · simp only [gI, gJ, h, g _ k.2.1 _ k.2.2]
        --> h : ¬gc n = gc m  ⊢ gQ m n * G (gI m) (gJ m) (gI n) (gJ n) = 0
        · rw [gQ, if_neg (Ne.symm h), zero_mul]
    --> u : (Fin 2 → Space) → ℝ;  hu : Test u;  hp : (c + 1) / 2 = c / 2 → Pauli 2 u  ⊢ (long)
    obtain ⟨X, hX⟩ : ∃ X : ℕ → ℕ → ℝ, ∀ p q, ∫ y, φ ((c+1)/2) p (y 0) * φ (c/2) q (y 1) * u y = X p q := ⟨_, fun _ _ => rfl⟩
    have eb (i j) (hi : i < 308) (hj : j < 308) : ∫ y, bb i j y * u y = ∑ p ∈ range 308, ∑ q ∈ range 308, gB ((c+1)/2) i p * gB (c/2) j q * X p q := by
      have I (p q) : Integrable fun y : Config 2 => φ ((c+1)/2) p (y 0) * φ (c/2) q (y 1) * u y := by fun_prop
      simp only [← hX, ← integral_const_mul, ← sum_product']
      --> ⊢ ∫ (y : Config 2), bb i j y * u y = ∑ x ∈ range 308 ×ˢ range 308, ∫ (a : Fin 2 → Space), gB ((c + 1) / 2) i x.1 * gB (c / 2) j x.2 * (φ ((c + 1) / 2) x.1 (a 0) * φ (c / 2) x.2 (a 1) * u a)
      rw [← integral_finsetSum _ fun _ _ => (I _ _).const_mul _]; congr 1; ext y
      --> y : Config 2
      --> ⊢ bb i j y * u y = ∑ i_1 ∈ range 308 ×ˢ range 308, gB ((c + 1) / 2) i i_1.1 * gB (c / 2) j i_1.2 * (φ ((c + 1) / 2) i_1.1 (y 0) * φ (c / 2) i_1.2 (y 1) * u y)
      rw [bb, hb _ hs i hi, hb _ ht j hj, sum_mul_sum, ← sum_product', sum_mul]; scg; /-> x✝¹ : ℕ × ℕ;  x✝ : x✝¹ ∈ range 308 ×ˢ range 308  ⊢ gB ((c + 1) / 2) i x✝¹.1 * φ ((c + 1) / 2) x✝¹.1 (y 0) * (gB (c / 2) j x✝¹.2 * φ (c / 2) x✝¹.2 (y 1)) * u y = gB ((c + 1) / 2) i x✝¹.1 * gB (c / 2) j x✝¹.2 * (φ ((c + 1) / 2) x✝¹.1 (y 0) * φ (c / 2) x✝¹.2 (y 1) * u y) -/ ring
    refine le_of_eq_of_le ?_ (baz2 HR c ({m ∈ range ng | gc m = c}.sigma fun m => (range (nr m)).sigma fun j => range (rl m j))
      (fun x => rs x.1 x.2.1 + x.2.2) (fun x => X (gi x.1) (gj x.1) * fc x.1 (rs x.1 x.2.1 + x.2.2 - fb x.1)) hu fun h => hp (by omega))
    simp only [hX, sum_sigma, sum_sub_distrib, ← mul_sum]
    refine congrArg₂ (fun a b => (1+sg c) * (2*a - b)) ?_ ?_ <;> refine sum_congr rfl fun m hm => ?_ <;> obtain ⟨hm, e⟩ := mS hm
    --> m : ℕ;  hm✝ : m ∈ {m ∈ range ng | gc m = c};  hm : m < ng;  e : gc m = c
    --> ⊢ ∑ x ∈ range 308, ∑ x_1 ∈ range 308, gF m x x_1 * (X (gi m) (gj m) * X x x_1) = ∑ x ∈ range (nr m), ∑ x_1 ∈ range (rl m x), X (gi m) (gj m) * fc m (rs m x + x_1 - fb m) * ∫ (y : Config 2), bb (qa (rs m x + x_1)) (qb (rs m x + x_1)) y * u y
    · simp only [gF, gH, mul_sum, sum_mul, e]
      --> ⊢ ∑ x ∈ range 308, ∑ x_1 ∈ range 308, ∑ x_2 ∈ range (nr m), ∑ i ∈ range (rl m x_2), gB ((c + 1) / 2) (ro m x_2) x * (fc m (rs m x_2 + i - fb m) * gB (c / 2) (qb (rs m x_2 + i)) x_1) * (X (gi m) (gj m) * X x x_1) = …
      rw [sum_comm_cycle]; refine sum_congr rfl fun j hj => ?_
      --> j : ℕ;  hj : j ∈ range (nr m)
      --> ⊢ ∑ x ∈ range 308, ∑ y ∈ range 308, ∑ i ∈ range (rl m j), gB ((c + 1) / 2) (ro m j) x * (fc m (rs m j + i - fb m) * gB (c / 2) (qb (rs m j + i)) y) * (X (gi m) (gj m) * X x y) = ∑ x ∈ range (rl m j), X (gi m) (gj m) * fc m (rs m j + x - fb m) * ∫ (y : Config 2), bb (qa (rs m j + x)) (qb (rs m j + x)) y * u y
      rw [sum_comm_cycle]; refine sum_congr rfl fun k hk => ?_
      --> k : ℕ;  hk : k ∈ range (rl m j)
      --> ⊢ ∑ x ∈ range 308, ∑ y ∈ range 308, gB ((c + 1) / 2) (ro m j) x * (fc m (rs m j + k - fb m) * gB (c / 2) (qb (rs m j + k)) y) * (X (gi m) (gj m) * X x y) = X (gi m) (gj m) * fc m (rs m j + k - fb m) * ∫ (y : Config 2), bb (qa (rs m j + k)) (qb (rs m j + k)) y * u y
      obtain ⟨a1, -, a3, a4⟩ := h2 m hm j (mem_range.1 hj) k (mem_range.1 hk)
      --> a1 : qa (rs m j + k) = ro m j;  a3 : ro m j < 308;  a4 : qb (rs m j + k) < 308
      rw [a1, eb _ _ a3 a4]; simp only [mul_sum]; scg; scg; /-> x✝² : x✝³ ∈ range 308;  x✝ : x✝¹ ∈ range 308  ⊢ gB ((c + 1) / 2) (ro m j) x✝³ * (fc m (rs m j + k - fb m) * gB (c / 2) (qb (rs m j + k)) x✝¹) * (X (gi m) (gj m) * X x✝³ x✝¹) = … * (gB ((c + 1) / 2) (ro m j) x✝³ * gB (c / 2) (qb (rs m j + k)) x✝¹ * X x✝³ x✝¹) -/ ring
    --> m : ℕ;  hm✝ : m ∈ {m ∈ range ng | gc m = c};  hm : m < ng;  e : gc m = c
    --> ⊢ ∑ x ∈ range ng with gc x = c, gQ m x * (X (gi m) (gj m) * X (gi x) (gj x)) = ∑ x ∈ range (nr m), ∑ x_1 ∈ range (rl m x), ∑ x_2 ∈ range ng with gc x_2 = c, ∑ x_3 ∈ range (nr x_2), ∑ x_4 ∈ range (rl x_2 x_3), X (gi m) (gj m) * fc m (rs m x + x_1 - fb m) * gG c (rs m x + x_1) (rs x_2 x_3 + x_4) * (X (gi x_2) (gj x_2) * fc x_2 (rs x_2 x_3 + x_4 - fb x_2))
    · conv_rhs => rw [sum_congr rfl fun _ _ => sum_comm, sum_comm]
      --> ⊢ … = ∑ y ∈ range ng with gc y = c, ∑ x ∈ range (nr m), ∑ x_1 ∈ range (rl m x), ∑ x_2 ∈ range (nr y), ∑ x_3 ∈ range (rl y x_2), … * gG c (rs m x + x_1) (rs y x_2 + x_3) * (X (gi y) (gj y) * fc y (rs y x_2 + x_3 - fb y))
      refine sum_congr rfl fun n hn => ?_
      --> n : ℕ;  hn : n ∈ {m ∈ range ng | gc m = c}
      --> ⊢ gQ m n * (X (gi m) (gj m) * X (gi n) (gj n)) = ∑ x ∈ range (nr m), ∑ x_1 ∈ range (rl m x), ∑ x_2 ∈ range (nr n), ∑ x_3 ∈ range (rl n x_2), … * gG c (rs m x + x_1) (rs n x_2 + x_3) * (X (gi n) (gj n) * fc n (rs n x_2 + x_3 - fb n))
      obtain ⟨hn, e'⟩ := mS hn
      --> hn : n < ng;  e' : gc n = c
      simp only [gQ, e, e', if_true, sum_mul]
      --> ⊢ ∑ x ∈ range (nr m), ∑ i ∈ range (rl m x), fc m (rs m x + i - fb m) * gV (rs m x + i) n * (X (gi m) (gj m) * X (gi n) (gj n)) = …
      refine sum_congr rfl fun j hj => sum_congr rfl fun k hk => ?_
      --> j : ℕ;  hj : j ∈ range (nr m);  k : ℕ;  hk : k ∈ range (rl m j)
      --> ⊢ fc m (rs m j + k - fb m) * gV (rs m j + k) n * (X (gi m) (gj m) * X (gi n) (gj n)) = ∑ x ∈ range (nr n), ∑ x_1 ∈ range (rl n x), X (gi m) (gj m) * fc m (rs m j + k - fb m) * gG c (rs m j + k) (rs n x + x_1) * (X (gi n) (gj n) * fc n (rs n x + x_1 - fb n))
      have a := (h2 m hm j (mem_range.1 hj) k (mem_range.1 hk)).2.1
      --> a : qc (rs m j + k) = gc m
      simp only [gV, a, e, e', if_true, mul_sum, sum_mul]
      --> ⊢ ∑ x ∈ range (nr n), ∑ i ∈ range (rl n x), fc m (rs m j + k - fb m) * (fc n (rs n x + i - fb n) * gT (max (rs m j + k) (rs n x + i)) (max (rs m j + k) (rs n x + i) - min (rs m j + k) (rs n x + i))) * (X (gi m) (gj m) * X (gi n) (gj n)) = …
      refine sum_congr rfl fun j' hj => sum_congr rfl fun k' hk => ?_
      --> j' : ℕ;  hj : j' ∈ range (nr n);  k' : ℕ;  hk : k' ∈ range (rl n j')
      --> ⊢ fc m (rs m j + k - fb m) * (fc n (rs n j' + k' - fb n) * gT (max (rs m j + k) (rs n j' + k')) (max (rs m j + k) (rs n j' + k') - min (rs m j + k) (rs n j' + k'))) * (X (gi m) (gj m) * X (gi n) (gj n)) = … * gG c (rs m j + k) (rs n j' + k') * (X (gi n) (gj n) * fc n (rs n j' + k' - fb n))
      have a' := (h2 n hn j' (mem_range.1 hj) k' (mem_range.1 hk)).2.1
      --> a' : qc (rs n j' + k') = gc n
      generalize rs m j + k = x at a; generalize rs n j' + k' = y at a'
      --> x : ℕ;  a : qc x = gc m;  y : ℕ;  a' : qc y = gc n
      --> ⊢ fc m (x - fb m) * (fc n (y - fb n) * gT (max x y) (max x y - min x y)) * (X (gi m) (gj m) * X (gi n) (gj n)) = X (gi m) (gj m) * fc m (x - fb m) * gG c x y * (X (gi n) (gj n) * fc n (y - fb n))
      have sy : gG c y x = gG c x y := by unfold gG; /-> ⊢ (gd (qa y) (qa x) (qb y) (qb x) - if c = 1 then 0 else gd (qa y) (qb x) (qb y) (qa x)) = gd (qa x) (qa y) (qb x) (qb y) - if c = 1 then 0 else gd (qa x) (qb y) (qb x) (qa y) -/ rw [gd_t (qa y) (qa x), gd_t (qa y) (qb x), gd_s (qb x)]
      rcases le_total x y with h | h <;> simp [gT, h, Nat.sub_sub_self h, a, a', e, e', sy] <;> ring
  have S := sum_pairs_by_spin 13 fun i j : Fin 18 => ∫ x, wr 6 ‖x i - x j‖ * ψ x^2
  --> S : ∑ i, ∑ j < i, ((∫ (x : Config 18), wr 6 ‖x i - x j‖ * ψ x ^ 2) + ∫ (x : Config 18), wr 6 ‖x j - x i‖ * ψ x ^ 2) = ∑ s ∈ range 2, ∑ t ∈ range 2, ∑ i with spin 13 i = s, ∑ j with spin 13 j = t ∧ j ≠ i, ∫ (x : Config 18), wr 6 ‖x i - x j‖ * ψ x ^ 2
  have sy (i j : Fin 18) : ∫ x, wr 6 ‖x i - x j‖ * ψ x^2 = ∫ x, wr 6 ‖x j - x i‖ * ψ x^2 := by congr 1; ext x; /-> x : Config 18  ⊢ wr 6 ‖x i - x j‖ * ψ x ^ 2 = wr 6 ‖x j - x i‖ * ψ x ^ 2 -/ rw [norm_sub_rev]
  obtain ⟨F, hF⟩ : ∃ F : Fin 18 → Fin 18 → ℝ, ∀ i j, ∫ x, wr 6 ‖x i - x j‖ * ψ x^2 = F i j := ⟨_, fun _ _ => rfl⟩
  simp only [hF] at S C sy ⊢
  --> S : ∑ x, ∑ x_1 < x, (F x x_1 + F x_1 x) = ∑ x ∈ range 2, ∑ x_1 ∈ range 2, ∑ x with spin 13 x = x, ∑ x_2 with spin 13 x_2 = x_1 ∧ x_2 ≠ x, F x x_2
  --> C : ∀ c < 3, … ≤ ∑ x with spin 13 x = (c + 1) / 2, ∑ x_1 with spin 13 x_1 = c / 2 ∧ x_1 ≠ x, F x x_1
  --> sy : ∀ (i j : Fin 18), F i j = F j i  ⊢ ∑ m ∈ range ng, bz G m ≤ ∑ x, ∑ x_1 < x, F x x_1
  have x1 : ∑ i, ∑ j ∈ Iio i, F j i = ∑ i, ∑ j ∈ Iio i, F i j := by scg; scg; /-> x✝³ : Fin 18;  x✝² : x✝³ ∈ univ;  x✝¹ : Fin 18;  x✝ : x✝¹ ∈ Iio x✝³  ⊢ F x✝¹ x✝³ = F x✝³ x✝¹ -/ exact sy _ _
  have x2 : ∑ i with spin 13 i = 0, ∑ j with spin 13 j = 1 ∧ j ≠ i, F i j = ∑ i with spin 13 i = 1, ∑ j with spin 13 j = 0 ∧ j ≠ i, F i j := by
    simp only [sum_filter, ite_sum_zero]; rw [sum_comm]; scg; scg; rw [sy]; /-> x✝³ : Fin 18;  x✝² : x✝³ ∈ univ;  x✝¹ : Fin 18;  x✝ : x✝¹ ∈ univ  ⊢ (if spin 13 x✝¹ = 0 then if spin 13 x✝³ = 1 ∧ x✝³ ≠ x✝¹ then F x✝³ x✝¹ else 0 else 0) = if spin 13 x✝³ = 1 then if spin 13 x✝¹ = 0 ∧ x✝¹ ≠ x✝³ then F x✝³ x✝¹ else 0 else 0 -/ grind
  rw [← sum_fiberwise_of_maps_to (t := range 3) (g := gc) fun m hm => mem_range.2 (h1 m (mem_range.1 hm)).1]
  --> ⊢ ∑ j ∈ range 3, ∑ i ∈ range ng with gc i = j, bz G i ≤ ∑ x, ∑ x_1 < x, F x x_1
  simp only [sum_range_succ, sum_range_zero, sum_add_distrib] at S ⊢
  --> S : ∑ x, ∑ x_1 < x, F x x_1 + ∑ x, ∑ x_1 < x, F x_1 x = 0 + 0 + 0 + (0 + ∑ x with spin 13 x = 0, ∑ x_1 with spin 13 x_1 = 0 ∧ x_1 ≠ x, F x x_1 + ∑ x with spin 13 x = 1, ∑ x_1 with spin 13 x_1 = 0 ∧ x_1 ≠ x, F x x_1) + (0 + ∑ x with spin 13 x = 0, ∑ x_1 with spin 13 x_1 = 1 ∧ x_1 ≠ x, F x x_1 + ∑ x with spin 13 x = 1, ∑ x_1 with spin 13 x_1 = 1 ∧ x_1 ≠ x, F x x_1)
  --> ⊢ 0 + ∑ i ∈ range ng with gc i = 0, bz G i + ∑ i ∈ range ng with gc i = 1, bz G i + ∑ i ∈ range ng with gc i = 2, bz G i ≤ ∑ x, ∑ x_1 < x, F x x_1
  have c0 := C 0 (by omega); have c1 := C 1 (by omega); have c2 := C 2 (by omega)
  --> c0 : (1 + sg 0) * ∑ m ∈ range ng with gc m = 0, bz G m ≤ ∑ x with spin 13 x = (0 + 1) / 2, ∑ x_1 with spin 13 x_1 = 0 / 2 ∧ x_1 ≠ x, F x x_1
  --> c1 : (1 + sg 1) * ∑ m ∈ range ng with gc m = 1, bz G m ≤ ∑ x with spin 13 x = (1 + 1) / 2, ∑ x_1 with spin 13 x_1 = 1 / 2 ∧ x_1 ≠ x, F x x_1
  --> c2 : (1 + sg 2) * ∑ m ∈ range ng with gc m = 2, bz G m ≤ ∑ x with spin 13 x = (2 + 1) / 2, ∑ x_1 with spin 13 x_1 = 2 / 2 ∧ x_1 ≠ x, F x x_1
  simp only [sg, Nat.reduceAdd, Nat.reduceDiv, Nat.reduceEqDiff, if_true, if_false, zero_ne_one] at c0 c1 c2
  --> c0 : (1 + 1) * … ≤ ∑ x with spin 13 x = 0, ∑ x_1 with spin 13 x_1 = 0 ∧ x_1 ≠ x, F x x_1
  --> c1 : (1 + 0) * … ≤ ∑ x with spin 13 x = 1, ∑ x_1 with spin 13 x_1 = 0 ∧ x_1 ≠ x, F x x_1
  --> c2 : (1 + 1) * … ≤ ∑ x with spin 13 x = 1, ∑ x_1 with spin 13 x_1 = 1 ∧ x_1 ≠ x, F x x_1
  linarith
end W
end
end

-- Module Fk
section
noncomputable section
namespace W
open QM Real Finset Numerics
open SpinOrbitals (δ)
variable {σ cnt : ℕ → ℕ} (o : SpinOrbitals σ cnt)
local notation "⟪" x ", " y "⟫" => inner ℝ (x : Fock) y
lemma dδ : dl = δ := by ext i j; simp [dl, δ]
lemma gram {ι κ} (s : Finset ι) (t : Finset κ) (a : ι → ℝ) (c : κ → ℝ) (u : ι → Fock) (v : κ → Fock) :
    ⟪∑ i ∈ s, a i • u i, ∑ j ∈ t, c j • v j⟫ = ∑ i ∈ s, ∑ j ∈ t, a i * c j * ⟪u i, v j⟫ := by
  rw [sum_inner]; scg; rw [inner_sum]; scg; rw [real_inner_smul_left, real_inner_smul_right, mul_assoc]
lemma sδ {n i} (h : i < n) (f : ℕ → ℝ) : ∑ p ∈ range n, δ i p * f p = f i := by simp [δ, h]
def Yv (p i j : ℕ) : Module.End ℝ Fock := δ i p • o.c j - δ j p • o.c i
lemma YY {i j} (hi : i < 43) (hj : j < 43) (k l r u) :
    ⟪o.c r (o.a j (o.a i o.Ψ)), o.c u (o.a l (o.a k o.Ψ))⟫ + ⟪o.c i (o.c j (o.a r o.Ψ)), o.c k (o.c l (o.a u o.Ψ))⟫ =
    δ r u * o.Γ i j k l - (δ i k * δ j l - δ i l * δ j k) * o.γ r u + ∑ p ∈ range 43, ⟪Yv o p i j (o.a r o.Ψ), Yv o p k l (o.a u o.Ψ)⟫ := by
  simp only [Yv, LinearMap.sub_apply, LinearMap.smul_apply, inner_sub_left, real_inner_smul_left, sum_sub_distrib, sδ hi, sδ hj]
  --> ⊢ … = … + (inner ℝ ((o.c j) ((o.a r) o.Ψ)) (δ k i • (o.c l) ((o.a u) o.Ψ) - δ l i • (o.c k) ((o.a u) o.Ψ)) - inner ℝ ((o.c i) ((o.a r) o.Ψ)) (δ k j • (o.c l) ((o.a u) o.Ψ) - δ l j • (o.c k) ((o.a u) o.Ψ)))
  rw [o.T2]; simp only [inner_sub_right, real_inner_smul_right, o.G, SpinOrbitals.δ_comm k, SpinOrbitals.δ_comm l]; /-> ⊢ δ r u * o.Γ i j k l + … - δ i k * o.Γ r l u j - δ j l * o.Γ r k u i + δ i l * o.Γ r k u j + δ j k * o.Γ r l u i = δ r u * o.Γ i j k l - (δ i k * δ j l - δ i l * δ j k) * o.γ r u + (δ i k * (δ j l * o.γ r u - o.Γ r l u j) - δ i l * (δ j k * o.γ r u - o.Γ r k u j) - (δ j k * (δ i l * o.γ r u - o.Γ r l u i) - δ j l * (δ i k * o.γ r u - o.Γ r k u i))) -/ ring
lemma Y1 (i j r p) : ⟪o.c r (o.a j (o.a i o.Ψ)), o.a p o.Ψ⟫ + ⟪o.c i (o.c j (o.a r o.Ψ)), o.c p o.Ψ⟫ = ⟪Yv o p i j (o.a r o.Ψ), o.Ψ⟫ := by
  simp only [Yv, LinearMap.sub_apply, LinearMap.smul_apply, inner_sub_left, real_inner_smul_left, o.adjoint, o.ac, map_sub, map_smul, inner_sub_right, real_inner_smul_right]
  --> ⊢ inner ℝ ((o.a j) ((o.a i) o.Ψ)) ((o.a r) ((o.a p) o.Ψ)) + (δ i p * inner ℝ ((o.a r) o.Ψ) ((o.a j) o.Ψ) - (δ j p * inner ℝ ((o.a r) o.Ψ) ((o.a i) o.Ψ) - inner ℝ ((o.a r) o.Ψ) ((o.c p) ((o.a j) ((o.a i) o.Ψ))))) = δ i p * inner ℝ ((o.a r) o.Ψ) ((o.a j) o.Ψ) - δ j p * inner ℝ ((o.a r) o.Ψ) ((o.a i) o.Ψ)
  rw [real_inner_comm (o.c p _), o.adjoint, o.aa p r, inner_neg_right]; /-> ⊢ … + (… - (… - -inner ℝ ((o.a j) ((o.a i) o.Ψ)) ((o.a r) ((o.a p) o.Ψ)))) = … -/ ring
lemma ang (x y : Fock) {p : ℝ} (h : 0 < p) : 2*⟪x,y⟫ ≤ p*⟪x,x⟫ + 1/p*⟪y,y⟫ := by
  have := real_inner_self_nonneg (x := p • x - y)
  simp only [real_inner_sub_sub_self, real_inner_smul_left, real_inner_smul_right] at this
  field_simp; linarith
lemma cle (i) (y : Fock) : ⟪o.c i y, o.c i y⟫ ≤ ⟪y,y⟫ := by
  rw [o.inner_c]; /-> ⊢ δ i i * inner ℝ y y - inner ℝ ((o.a i) y) ((o.a i) y) ≤ inner ℝ y y -/ simp [δ]
lemma acomm (N : ℕ) (I J : ℕ → ℕ) (hI : ∀ m ∈ range N, I m < 43 ∧ J m < 43)
    (hd : ∀ m ∈ range N, ∀ n ∈ range N, δ (I m) (I n) * δ (J m) (J n) - δ (I m) (J n) * δ (J m) (I n) = δ m n)
    (t : ℕ → ℕ → ℝ) (s : ℕ → ℝ) (d : ℝ) (v : ℕ) (X : ℕ → Fock)
    (hX : ∀ p, X p = ∑ m ∈ range N, ∑ r ∈ range 616, t m r • Yv o p (I m) (J m) (o.a r o.Ψ) - s p • o.Ψ) :
    0 ≤ d^2 * o.γ v v + 2 * ∑ m ∈ range N, ∑ r ∈ range 616, d * t m r * o.Γ (I m) (J m) v r - 2 * ∑ p ∈ range 43, d * s p * o.γ v p
      + ∑ m ∈ range N, ∑ n ∈ range N, ∑ r ∈ range 616, t m r * t n r * o.Γ (I m) (J m) (I n) (J n)
      - ∑ m ∈ range N, ∑ r ∈ range 616, ∑ u ∈ range 616, t m r * t m u * o.γ r u + ∑ p ∈ range 43, ⟪X p, X p⟫ := by
  let S := range N ×ˢ range 616
  obtain ⟨T, hT⟩ : ∃ T, T = ∑ x ∈ S, t x.1 x.2 • o.c x.2 (o.a (J x.1) (o.a (I x.1) o.Ψ)) := ⟨_, rfl⟩
  obtain ⟨U, hU⟩ : ∃ T, T = ∑ x ∈ S, t x.1 x.2 • o.c (I x.1) (o.c (J x.1) (o.a x.2 o.Ψ)) := ⟨_, rfl⟩
  obtain ⟨A, hA⟩ : ∃ T, T = ∑ p ∈ range 43, s p • o.a p o.Ψ := ⟨_, rfl⟩
  obtain ⟨C, hC⟩ : ∃ T, T = ∑ p ∈ range 43, s p • o.c p o.Ψ := ⟨_, rfl⟩
  obtain ⟨Y, hY⟩ : ∃ Y : ℕ → Fock, ∀ p, Y p = ∑ x ∈ S, t x.1 x.2 • Yv o p (I x.1) (J x.1) (o.a x.2 o.Ψ) := ⟨_, fun _ => rfl⟩
  replace hX (p) : X p = Y p - s p • o.Ψ := by rw [hX, hY, sum_product]
  have e1 : ⟪T,T⟫ + ⟪U,U⟫ = ∑ m ∈ range N, ∑ n ∈ range N, ∑ r ∈ range 616, t m r * t n r * o.Γ (I m) (J m) (I n) (J n)
      - ∑ m ∈ range N, ∑ r ∈ range 616, ∑ u ∈ range 616, t m r * t m u * o.γ r u + ∑ p ∈ range 43, ⟪Y p, Y p⟫ := by
    simp only [hT, hU, hY, gram]
    rw [← sum_comm_cycle (s := S) (t := S)]
    simp only [S, sum_product, ← sum_add_distrib, ← sum_sub_distrib, ← mul_add]
    refine sum_congr rfl fun m hm => ?_
    --> m : ℕ;  hm : m ∈ range N  ⊢ (long)
    simp +contextual only [YY o (hI m hm).1 (hI m hm).2, hd m hm, mul_add, mul_sub, sum_add_distrib, sum_sub_distrib, mul_sum]
    rw [add_left_inj]; simp only [mul_left_comm _ (δ _ _)]
    --> ⊢ ∑ x ∈ range 616, ∑ x_1 ∈ range N, ∑ x_2 ∈ range 616, δ x x_2 * (t m x * t x_1 x_2 * o.Γ (I m) (J m) (I x_1) (J x_1)) - ∑ x ∈ range 616, ∑ x_1 ∈ range N, ∑ x_2 ∈ range 616, δ m x_1 * (t m x * t x_1 x_2 * o.γ x x_2) = … - …
    refine congrArg₂ (· - ·) ?_ ?_
    --> ⊢ ∑ x ∈ range 616, ∑ x_1 ∈ range N, ∑ x_2 ∈ range 616, δ x x_2 * (t m x * t x_1 x_2 * o.Γ (I m) (J m) (I x_1) (J x_1)) = ∑ n ∈ range N, ∑ r ∈ range 616, t m r * t n r * o.Γ (I m) (J m) (I n) (J n)
    · rw [sum_comm]; scg; /-> x✝ : x✝¹ ∈ range N  ⊢ ∑ x ∈ range 616, ∑ x_1 ∈ range 616, δ x x_1 * (t m x * t x✝¹ x_1 * o.Γ (I m) (J m) (I x✝¹) (J x✝¹)) = ∑ r ∈ range 616, t m r * t x✝¹ r * o.Γ (I m) (J m) (I x✝¹) (J x✝¹) -/ exact sum_congr rfl fun r hr => sδ (mem_range.1 hr) _
    --> ⊢ ∑ x ∈ range 616, ∑ x_1 ∈ range N, ∑ x_2 ∈ range 616, δ m x_1 * (t m x * t x_1 x_2 * o.γ x x_2) = ∑ r ∈ range 616, ∑ u ∈ range 616, t m r * t m u * o.γ r u
    · scg; rw [sum_comm]; scg; /-> x✝² : x✝³ ∈ range 616;  x✝ : x✝¹ ∈ range 616  ⊢ ∑ x ∈ range N, δ m x * (t m x✝³ * t x x✝¹ * o.γ x✝³ x✝¹) = t m x✝³ * t m x✝¹ * o.γ x✝³ x✝¹ -/ exact sδ (mem_range.1 hm) _
  have e2 : ⟪T,A⟫ + ⟪U,C⟫ = ∑ p ∈ range 43, s p * ⟪Y p, o.Ψ⟫ := by
    simp only [hT, hU, hA, hC, gram, ← sum_add_distrib, ← mul_add, Y1]; rw [sum_comm]
    --> ⊢ ∑ y ∈ range 43, ∑ x ∈ S, t x.1 x.2 * s y * inner ℝ ((Yv o y (I x.1) (J x.1)) ((o.a x.2) o.Ψ)) o.Ψ = …
    simp only [hY, sum_inner, real_inner_smul_left, mul_sum]; scg; scg; /-> x✝² : x✝³ ∈ range 43;  x✝¹ : ℕ × ℕ;  x✝ : x✝¹ ∈ S  ⊢ t x✝¹.1 x✝¹.2 * s x✝³ * inner ℝ ((Yv o x✝³ (I x✝¹.1) (J x✝¹.1)) ((o.a x✝¹.2) o.Ψ)) o.Ψ = s x✝³ * (t x✝¹.1 x✝¹.2 * inner ℝ ((Yv o x✝³ (I x✝¹.1) (J x✝¹.1)) ((o.a x✝¹.2) o.Ψ)) o.Ψ) -/ ring
  have e3 : ⟪A,A⟫ + ⟪C,C⟫ = ∑ p ∈ range 43, s p * s p := by
    simp only [hA, hC, gram, ← sum_add_distrib, ← mul_add]; refine sum_congr rfl fun p hp => ?_
    --> p : ℕ;  hp : p ∈ range 43
    --> ⊢ ∑ x ∈ range 43, s p * s x * (inner ℝ ((o.a p) o.Ψ) ((o.a x) o.Ψ) + inner ℝ ((o.c p) o.Ψ) ((o.c x) o.Ψ)) = s p * s p
    rw [← sδ (mem_range.1 hp) (s p * s ·)]; scg; rw [o.inner_c, o.normal, real_inner_comm]; /-> x✝ : x✝¹ ∈ range 43  ⊢ s p * s x✝¹ * (inner ℝ ((o.a x✝¹) o.Ψ) ((o.a p) o.Ψ) + (δ p x✝¹ * 1 - inner ℝ ((o.a x✝¹) o.Ψ) ((o.a p) o.Ψ))) = δ p x✝¹ * (s p * s x✝¹) -/ ring
  have e4 : d * ⟪T, o.a v o.Ψ⟫ = ∑ m ∈ range N, ∑ r ∈ range 616, d * t m r * o.Γ (I m) (J m) v r := by
    simp only [hT, S, sum_product, sum_inner, real_inner_smul_left, o.adjoint, mul_sum, mul_assoc, SpinOrbitals.Γ]
  have e5 : d * ⟪A, o.a v o.Ψ⟫ = ∑ p ∈ range 43, d * s p * o.γ v p := by
    simp only [hA, sum_inner, real_inner_smul_left, mul_sum, mul_assoc, o.γ_comm v]; /-> ⊢ ∑ i ∈ range 43, d * (s i * inner ℝ ((o.a i) o.Ψ) ((o.a v) o.Ψ)) = ∑ x ∈ range 43, d * (s x * o.γ x v) -/ rfl
  have p1 := real_inner_self_nonneg (x := T - A + d • o.a v o.Ψ)
  --> p1 : 0 ≤ inner ℝ (T - A + d • (o.a v) o.Ψ) (T - A + d • (o.a v) o.Ψ)
  have p2 := real_inner_self_nonneg (x := U - C)
  --> p2 : 0 ≤ inner ℝ (U - C) (U - C)
  rw [real_inner_add_add_self] at p1
  --> p1 : 0 ≤ inner ℝ (T - A) (T - A) + 2 * inner ℝ (T - A) (d • (o.a v) o.Ψ) + inner ℝ (d • (o.a v) o.Ψ) (d • (o.a v) o.Ψ)
  simp only [hX, real_inner_sub_sub_self] at p1 p2 ⊢
  --> p1 : 0 ≤ inner ℝ T T - 2 * inner ℝ T A + inner ℝ A A + … + …
  --> p2 : 0 ≤ inner ℝ U U - 2 * inner ℝ U C + inner ℝ C C
  --> ⊢ 0 ≤ … + ∑ x ∈ range 43, (inner ℝ (Y x) (Y x) - 2 * inner ℝ (Y x) (s x • o.Ψ) + inner ℝ (s x • o.Ψ) (s x • o.Ψ))
  simp only [inner_sub_left, real_inner_smul_left, real_inner_smul_right, o.normal, mul_one, sum_add_distrib, sum_sub_distrib, ← mul_sum _ _ (2:ℝ)] at p1 ⊢
  --> p1 : 0 ≤ … + 2 * (d * inner ℝ T ((o.a v) o.Ψ) - d * inner ℝ A ((o.a v) o.Ψ)) + d * (d * inner ℝ ((o.a v) o.Ψ) ((o.a v) o.Ψ))
  --> ⊢ 0 ≤ … + (∑ x ∈ range 43, inner ℝ (Y x) (Y x) - 2 * ∑ i ∈ range 43, s i * inner ℝ (Y i) o.Ψ + ∑ x ∈ range 43, s x * s x)
  rw [SpinOrbitals.γ]; /-> ⊢ 0 ≤ d ^ 2 * inner ℝ ((o.a v) o.Ψ) ((o.a v) o.Ψ) + … - … + … - … + … -/ linarith
lemma xsplit (N : ℕ) (I J : ℕ → ℕ) (hI : ∀ m ∈ range N, I m < 43 ∧ J m < 43) (a e f : ℕ → ℝ) (ha : ∀ p, 0 < a p) (he : ∀ p, 0 < e p) (hf : ∀ p, 0 < f p)
    (h : ∀ p ∈ range 43, a p + ∑ m ∈ range N, (δ (I m) p * e m + δ (J m) p * f m) ≤ 1) (X Z y : ℕ → Fock)
    (hX : ∀ p ∈ range 43, X p = Z p + ∑ m ∈ range N, Yv o p (I m) (J m) (y m)) :
    ∑ p ∈ range 43, ⟪X p, X p⟫ ≤ ∑ p ∈ range 43, 1/a p * ⟪Z p, Z p⟫ + ∑ m ∈ range N, (1/e m + 1/f m) * ⟪y m, y m⟫ := by
  refine (sum_le_sum (g := fun p => 1/a p * ⟪Z p, Z p⟫ + ∑ m ∈ range N, (δ (I m) p * (1/e m) + δ (J m) p * (1/f m)) * ⟪y m, y m⟫) fun p hp => ?_).trans_eq ?_
  --> p : ℕ;  hp : p ∈ range 43
  --> ⊢ inner ℝ (X p) (X p) ≤ 1 / a p * inner ℝ (Z p) (Z p) + ∑ m ∈ range N, (δ (I m) p * (1 / e m) + δ (J m) p * (1 / f m)) * inner ℝ (y m) (y m)
  · have E := congrArg (fun x => ⟪X p, x⟫) (hX p hp)
    --> E : inner ℝ (X p) (X p) = inner ℝ (X p) (Z p + ∑ m ∈ range N, (Yv o p (I m) (J m)) (y m))
    simp only [inner_add_right, inner_sum] at E
    --> E : inner ℝ (X p) (X p) = inner ℝ (X p) (Z p) + ∑ i ∈ range N, inner ℝ (X p) ((Yv o p (I i) (J i)) (y i))
    have B := sum_le_sum (s := range N) fun m _ => show 2*⟪X p, Yv o p (I m) (J m) (y m)⟫ ≤ (δ (I m) p * e m + δ (J m) p * f m) * ⟪X p, X p⟫ + (δ (I m) p * (1/e m) + δ (J m) p * (1/f m)) * ⟪y m, y m⟫ by
      have u := ang (X p) (o.c (J m) (y m)) (he m); have v := ang (X p) (-o.c (I m) (y m)) (hf m)
      --> u : 2 * inner ℝ (X p) ((o.c (J m)) (y m)) ≤ e m * inner ℝ (X p) (X p) + 1 / e m * inner ℝ ((o.c (J m)) (y m)) ((o.c (J m)) (y m))
      --> v : 2 * inner ℝ (X p) (-(o.c (I m)) (y m)) ≤ f m * inner ℝ (X p) (X p) + 1 / f m * inner ℝ (-(o.c (I m)) (y m)) (-(o.c (I m)) (y m))
      rw [inner_neg_neg, inner_neg_right] at v
      --> v : 2 * -inner ℝ (X p) ((o.c (I m)) (y m)) ≤ f m * inner ℝ (X p) (X p) + 1 / f m * inner ℝ ((o.c (I m)) (y m)) ((o.c (I m)) (y m))
      have := mul_le_mul_of_nonneg_left (cle o (J m) (y m)) (one_div_pos.2 (he m)).le
      --> this : 1 / e m * inner ℝ ((o.c (J m)) (y m)) ((o.c (J m)) (y m)) ≤ 1 / e m * inner ℝ (y m) (y m)
      have := mul_le_mul_of_nonneg_left (cle o (I m) (y m)) (one_div_pos.2 (hf m)).le
      --> this : 1 / f m * inner ℝ ((o.c (I m)) (y m)) ((o.c (I m)) (y m)) ≤ 1 / f m * inner ℝ (y m) (y m)
      simp only [Yv, LinearMap.sub_apply, LinearMap.smul_apply, inner_sub_right, real_inner_smul_right, δ]; /-> ⊢ 2 * ((if I m = p then 1 else 0) * inner ℝ (X p) ((o.c (J m)) (y m)) - (if J m = p then 1 else 0) * inner ℝ (X p) ((o.c (I m)) (y m))) ≤ ((if I m = p then 1 else 0) * e m + (if J m = p then 1 else 0) * f m) * inner ℝ (X p) (X p) + ((if I m = p then 1 else 0) * (1 / e m) + (if J m = p then 1 else 0) * (1 / f m)) * inner ℝ (y m) (y m) -/ split_ifs <;> linarith
    --> B : ∑ i ∈ range N, 2 * inner ℝ (X p) ((Yv o p (I i) (J i)) (y i)) ≤ ∑ i ∈ range N, ((δ (I i) p * e i + δ (J i) p * f i) * inner ℝ (X p) (X p) + (δ (I i) p * (1 / e i) + δ (J i) p * (1 / f i)) * inner ℝ (y i) (y i))
    rw [sum_add_distrib, ← sum_mul, ← mul_sum] at B
    --> B : 2 * ∑ i ∈ range N, … ≤ (∑ i ∈ range N, (δ (I i) p * e i + δ (J i) p * f i)) * inner ℝ (X p) (X p) + ∑ x ∈ range N, (δ (I x) p * (1 / e x) + δ (J x) p * (1 / f x)) * inner ℝ (y x) (y x)
    linarith [ang (X p) (Z p) (ha p), mul_le_mul_of_nonneg_right (h p hp) (real_inner_self_nonneg (x := X p))]
  --> ⊢ ∑ i ∈ range 43, (1 / a i * inner ℝ (Z i) (Z i) + ∑ m ∈ range N, (δ (I m) i * (1 / e m) + δ (J m) i * (1 / f m)) * inner ℝ (y m) (y m)) = …
  · rw [sum_add_distrib, add_right_inj, sum_comm]; refine sum_congr rfl fun m hm => ?_
    --> m : ℕ;  hm : m ∈ range N
    --> ⊢ ∑ x ∈ range 43, (δ (I m) x * (1 / e m) + δ (J m) x * (1 / f m)) * inner ℝ (y m) (y m) = …
    rw [← sum_mul, sum_add_distrib, sδ (hI m hm).1, sδ (hI m hm).2]
def S2 (f : ℕ → ℕ → ℝ) := ∑ p ∈ range 43, ∑ q ∈ range 43, f p q
def S4 (f : ℕ → ℕ → ℕ → ℕ → ℝ) := ∑ p ∈ range 43, ∑ q ∈ range 43, ∑ r ∈ range 43, ∑ s ∈ range 43, f p q r s
lemma s12 (f) : S4 f = S4 fun p q r s => f q p r s := sum_comm
lemma s23 (f) : S4 f = S4 fun p q r s => f p r q s := sum_congr rfl fun _ _ => sum_comm
lemma s34 (f) : S4 f = S4 fun p q r s => f p q s r := sum_congr rfl fun _ _ => sum_congr rfl fun _ _ => sum_comm
lemma S4c {f g} (h : ∀ p q r s, f p q r s = g p q r s) : S4 f = S4 g := by congr 1; ext; apply h
lemma S4a (f g) : S4 (fun p q r s => f p q r s + g p q r s) = S4 f + S4 g := by simp only [S4, sum_add_distrib]
lemma S4s (f g) : S4 (fun p q r s => f p q r s - g p q r s) = S4 f - S4 g := by simp only [S4, sum_sub_distrib]
lemma S4d (f : ℕ → ℕ → ℕ → ℕ → ℝ) (g : ℕ → ℕ → ℝ) : S4 (fun p q r s => f p q r s * (δ p r * g q s)) = S2 fun q s => (∑ p ∈ range 43, f p q p s) * g q s := by
  rw [s12, s34, s23]; scg; scg; beta_reduce; rw [sum_mul]; refine sum_congr rfl fun p hp => ?_
  --> x✝³ : ℕ;  x✝² : x✝³ ∈ range 43;  x✝¹ : ℕ;  x✝ : x✝¹ ∈ range 43;  p : ℕ;  hp : p ∈ range 43
  --> ⊢ ∑ s ∈ range 43, f p x✝³ s x✝¹ * (δ p s * g x✝³ x✝¹) = f p x✝³ p x✝¹ * g x✝³ x✝¹
  simp only [mul_left_comm _ (δ _ _)]; /-> ⊢ ∑ x ∈ range 43, δ p x * (f p x✝³ x x✝¹ * g x✝³ x✝¹) = f p x✝³ p x✝¹ * g x✝³ x✝¹ -/ exact sδ (mem_range.1 hp) _
lemma S4anti (f g : ℕ → ℕ → ℕ → ℕ → ℝ) : S4 (fun p q r s => (f p q r s - f q p r s - f p q s r + f q p s r) * g p q r s) =
    S4 fun p q r s => f p q r s * (g p q r s - g q p r s - g p q s r + g q p s r) := by
  simp only [add_mul, sub_mul, mul_add, mul_sub, S4a, S4s]
  --> ⊢ ((((S4 fun p q r s => f p q r s * g p q r s) - S4 fun p q r s => f q p r s * g p q r s) - S4 fun p q r s => f p q s r * g p q r s) + S4 fun p q r s => f q p s r * g p q r s) = (((S4 fun p q r s => f p q r s * g p q r s) - S4 fun p q r s => f p q r s * g q p r s) - S4 fun p q r s => f p q r s * g p q s r) + S4 fun p q r s => f p q r s * g q p s r
  rw [s12 fun p q r s => f q p r s * g p q r s, s34 fun p q r s => f p q s r * g p q r s, (s12 fun p q r s => f q p s r * g p q r s).trans (s34 _)]
lemma flat (f : ℕ → ℕ → ℕ → ℕ → ℝ) : ∑ x ∈ range 1849, ∑ y ∈ range 1849, f (x/43) (x%43) (y/43) (y%43) = S4 f := by
  rw [S4, ← sum_range_div_mod 43 43]; scg; /-> x✝¹ : ℕ;  x✝ : x✝¹ ∈ range (43 * 43)  ⊢ ∑ y ∈ range 1849, f (x✝¹ / 43) (x✝¹ % 43) (y / 43) (y % 43) = ∑ r ∈ range 43, ∑ s ∈ range 43, f (x✝¹ / 43) (x✝¹ % 43) r s -/ exact sum_range_div_mod 43 43 _
lemma psd4 {f : ℕ → ℕ → ℕ → ℕ → ℝ} (h : psd 1849 fun x y => f (x/43) (x%43) (y/43) (y%43)) (u : ℕ → ℕ → Fock) : 0 ≤ S4 fun p q r s => f p q r s * ⟪u p q, u r s⟫ := by
  rw [← flat]; /-> ⊢ 0 ≤ ∑ x ∈ range 1849, ∑ y ∈ range 1849, f (x / 43) (x % 43) (y / 43) (y % 43) * inner ℝ (u (x / 43) (x % 43)) (u (y / 43) (y % 43)) -/ exact Fock.sum_inner_nonneg h fun x => u (x/43) (x%43)
lemma GΓ (f : ℕ → ℕ → ℕ → ℕ → ℝ) : S4 (fun q r t u => f q r t u * ⟪o.c q (o.a r o.Ψ), o.c t (o.a u o.Ψ)⟫) =
    S2 (fun r u => (∑ q ∈ range 43, f q r q u) * o.γ r u) - S4 fun r t u q => f q r t u * o.Γ r t u q := by
  simp only [o.G, mul_sub, S4s, S4d]; /-> ⊢ ((S2 fun q s => (∑ p ∈ range 43, f p q p s) * o.γ q s) - S4 fun p q r s => f p q r s * o.Γ q r s p) = (S2 fun q s => (∑ p ∈ range 43, f p q p s) * o.γ q s) - … -/ rw [s12, s23, s34]
lemma caΨ (q r) : ⟪o.c q (o.a r o.Ψ), o.Ψ⟫ = o.γ q r := by rw [o.adjoint, real_inner_comm]; /-> ⊢ inner ℝ ((o.a q) o.Ψ) ((o.a r) o.Ψ) = o.γ q r -/ rfl
end W
end
end

-- Module Two
def Two.Facts : Prop :=
  (∀ «m» : ℕ, «m» < (Numerics.«ng») → (((Numerics.«gI» «m») < (43 : ℕ)) ∧ ((Numerics.«gJ» «m») < (43 : ℕ)))) ∧
  (∀ «m» : ℕ, «m» < (Numerics.«ng») → (∀ «n» : ℕ, «n» < (Numerics.«ng») → ((((Numerics.«dl» (Numerics.«gI» «m») (Numerics.«gI» «n»)) * (Numerics.«dl» (Numerics.«gJ» … (the rest restates the numerics in Lean)
section
noncomputable section
namespace W
open QM Real Finset Numerics
open SpinOrbitals (δ)
variable {σ cnt : ℕ → ℕ} (o : SpinOrbitals σ cnt)
local notation "⟪" x ", " y "⟫" => inner ℝ (x : Fock) y
lemma tt0 {v m r} (h : spn v + spn r ≠ gc m) : tt v m r = 0 := by
  rw [tt, Fg, Fg, if_neg (c := _ ∧ _) (by omega), if_neg (c := _ ∧ _) (by omega)]; /-> ⊢ (if v < 43 then 0 else (0 - 0) * dv v / (dv v ^ 2 + dv r ^ 2)) = 0 -/ simp
lemma ZZ_eq (m r n u) : ZZ m r n u = ∑ v ∈ range 616, tt v m r * tt v n u := by
  unfold ZZ Tt; split_ifs with h
  --> h : spn r ≤ gc m ∧ gc m ≤ spn r + 1 ∧ gc m + spn u = gc n + spn r
  --> ⊢ ∑ p ∈ range 308, tt (gl (gc m - spn r) p) m r * tt (gl (gc n - spn u) p) n u = …
  · rw [show gc n - spn u = gc m - spn r by omega, ← sum_sp (by omega) fun v => tt v m r * tt v n u]
    --> ⊢ (∑ r_1 ∈ range 616, if spn r_1 = gc m - spn r then tt r_1 m r * tt r_1 n u else 0) = …
    scg; split_ifs; rfl; /-> x✝ : x✝¹ ∈ range 616;  h✝ : ¬spn x✝¹ = gc m - spn r  ⊢ 0 = tt x✝¹ m r * tt x✝¹ n u -/ rw [tt0 (by omega), zero_mul]
  --> h : ¬(spn r ≤ gc m ∧ gc m ≤ spn r + 1 ∧ gc m + spn u = gc n + spn r)
  --> ⊢ 0 = ∑ v ∈ range 616, tt v m r * tt v n u
  · refine (sum_eq_zero fun v _ => ?_).symm
    --> v : ℕ;  x✝ : v ∈ range 616  ⊢ tt v m r * tt v n u = 0
    have := spn_lt v
    --> this : spn v < 2
    exact mul_eq_zero.2 (Or.imp tt0 tt0 (by omega))
lemma ZZ_s (m r n u) : ZZ m r n u = ZZ n u m r := by simp only [ZZ_eq, mul_comm]
lemma mm {f g : ℕ → ℕ → ℝ} (e : ∀ i j, g i j = if j ≤ i then f i j else 0) (h : ∀ i j, f i j = f j i) (i j) : g (max i j) (min i j) = f i j := by
  rcases le_total i j with k | k <;> simp [e, k]; /-> k : i ≤ j  ⊢ f j i = f i j -/ exact h _ _
lemma s43 {M} [AddCommMonoid M] (f : ℕ → M) : ∑ r ∈ range 616, (if r < 43 then f r else 0) = ∑ r ∈ range 43, f r := by
  rw [← sum_filter]; /-> ⊢ ∑ a ∈ range 616 with a < 43, f a = ∑ r ∈ range 43, f r -/ exact sum_congr (by ext; simp; omega) fun _ _ => rfl
lemma fsplit (m) (g : ℕ → ℕ → ℝ) (hg : ∀ r u, g r u = -g u r) : ∑ r ∈ range 616, ∑ u ∈ range 616, Fg m r u * g r u =
    S2 (fun r u => Fg m r u * g r u) + ∑ v ∈ range 616, ∑ r ∈ range 616, dv v * tt v m r * g v r := by
  have e (v r) : dv v * tt v m r * g v r = Fg m v r * g v r * (dv v^2/(dv v^2+dv r^2)) + Fg m r v * g r v * (dv v^2/(dv r^2+dv v^2)) := by
    rw [tt, hg r v]; split_ifs with h; simp [dv, h]; /-> h : ¬v < 43  ⊢ dv v * ((Fg m v r - Fg m r v) * dv v / (dv v ^ 2 + dv r ^ 2)) * g v r = … + Fg m r v * -g v r * (dv v ^ 2 / (dv r ^ 2 + dv v ^ 2)) -/ ring
  simp only [e, sum_add_distrib, S2, ← s43, ite_sum_zero]
  --> ⊢ … = (∑ x ∈ range 616, ∑ x_1 ∈ range 616, if x < 43 then if x_1 < 43 then Fg m x x_1 * g x x_1 else 0 else 0) + (∑ x ∈ range 616, ∑ x_1 ∈ range 616, Fg m x x_1 * g x x_1 * (dv x ^ 2 / (dv x ^ 2 + dv x_1 ^ 2)) + ∑ x ∈ range 616, ∑ x_1 ∈ range 616, Fg m x_1 x * g x_1 x * (dv x ^ 2 / (dv x_1 ^ 2 + dv x ^ 2)))
  rw [sum_comm (f := fun v r => Fg m r v * g r v * _)]; simp only [← sum_add_distrib]; scg; scg
  --> x✝² : x✝³ ∈ range 616;  x✝ : x✝¹ ∈ range 616
  --> ⊢ Fg m x✝³ x✝¹ * g x✝³ x✝¹ = (if x✝³ < 43 then if x✝¹ < 43 then Fg m x✝³ x✝¹ * g x✝³ x✝¹ else 0 else 0) + (Fg m x✝³ x✝¹ * g x✝³ x✝¹ * (dv x✝³ ^ 2 / (dv x✝³ ^ 2 + dv x✝¹ ^ 2)) + Fg m x✝³ x✝¹ * g x✝³ x✝¹ * (dv x✝¹ ^ 2 / (dv x✝³ ^ 2 + dv x✝¹ ^ 2)))
  unfold dv; split_ifs <;> simp; /-> h✝¹ : ¬x✝³ < 43;  h✝ : ¬x✝¹ < 43  ⊢ Fg m x✝³ x✝¹ * g x✝³ x✝¹ = Fg m x✝³ x✝¹ * g x✝³ x✝¹ * (rexp (dlg x✝³) ^ 2 / (rexp (dlg x✝³) ^ 2 + rexp (dlg x✝¹) ^ 2)) + Fg m x✝³ x✝¹ * g x✝³ x✝¹ * (rexp (dlg x✝¹) ^ 2 / (rexp (dlg x✝³) ^ 2 + rexp (dlg x✝¹) ^ 2)) -/ field_simp
theorem twobody (HB : Baz.Facts) (H : Two.Facts) : k2 + ∑ r ∈ range 616, ∑ u ∈ range 616, h2 r u * o.γ r u ≤ ∑ m ∈ range ng, bz o.Γ m := by
  obtain ⟨f1, f2, f3, f4, z1p, zGp, zQp, Kp, -⟩ := H
  --> f1 : ∀ m < ng, gI m < 43 ∧ gJ m < 43
  --> f2 : ∀ m < ng, ∀ n < ng, dl (gI m) (gI n) * dl (gJ m) (gJ n) - dl (gI m) (gJ n) * dl (gJ m) (gI n) = dl m n
  --> f3 : ∀ p < 43, rexp (p0 p) + ∑ m ∈ range ng, (dl (gI m) p * rexp (p1 m) + dl (gJ m) p * rexp (p2 m)) ≤ 1
  --> f4 : ∀ p < 43, ∀ q < 43, gm p q < ng ∧ gm q p = gm p q ∧ ∀ m < ng, dl (gI m) p * dl (gJ m) q = dl (gm p q) m * so p q
  --> z1p : psd 43 fun p q => z1 p q;  zGp : psd 1850 fun x y => zG x y
  --> zQp : psd 1849 fun x y => zQ (x / 43) (x % 43) (y / 43) (y % 43)
  --> Kp : psd 1849 fun x y => KA (x / 43) (x % 43) (y / 43) (y % 43)
  simp only [dδ, ← mem_range (n := ng), ← mem_range (n := 43)] at f2 f3 f4
  --> f2 : ∀ m ∈ range ng, ∀ n ∈ range ng, δ (gI m) (gI n) * δ (gJ m) (gJ n) - δ (gI m) (gJ n) * δ (gJ m) (gI n) = δ m n
  --> f3 : ∀ p ∈ range 43, rexp (p0 p) + ∑ x ∈ range ng, (δ (gI x) p * rexp (p1 x) + δ (gJ x) p * rexp (p2 x)) ≤ 1
  --> f4 : ∀ p ∈ range 43, ∀ q ∈ range 43, gm p q ∈ range ng ∧ gm q p = gm p q ∧ ∀ m ∈ range ng, δ (gI m) p * δ (gJ m) q = δ (gm p q) m * so p q
  replace f1 (m) (h : m ∈ range ng) := f1 m (mem_range.1 h)
  --> f1 : ∀ m ∈ range ng, gI m < 43 ∧ gJ m < 43
  have cv0 (p) (hp : p ∈ range 43) (q) (hq : q ∈ range 43) (F : ℕ → ℝ) : ∑ m ∈ range ng, δ (gI m) p * δ (gJ m) q * F m = so p q * F (gm p q) := by
    simp +contextual only [(f4 p hp q hq).2.2]; simp only [mul_assoc]; /-> ⊢ ∑ x ∈ range ng, δ (gm p q) x * (so p q * F x) = so p q * F (gm p q) -/ exact sδ (mem_range.1 (f4 p hp q hq).1) _
  have cv (F : ℕ → ℕ → ℕ → ℝ) : ∑ m ∈ range ng, F m (gI m) (gJ m) = ∑ p ∈ range 43, ∑ q ∈ range 43, so p q * F (gm p q) p q := by
    rw [← sum_congr rfl fun p hp => sum_congr rfl fun q hq => cv0 p hp q hq (F · p q), sum_comm_cycle]
    --> ⊢ ∑ m ∈ range ng, F m (gI m) (gJ m) = ∑ z ∈ range ng, ∑ x ∈ range 43, ∑ y ∈ range 43, δ (gI z) x * δ (gJ z) y * F z x y
    refine sum_congr rfl fun m hm => ?_
    --> m : ℕ;  hm : m ∈ range ng
    --> ⊢ F m (gI m) (gJ m) = ∑ x ∈ range 43, ∑ y ∈ range 43, δ (gI m) x * δ (gJ m) y * F m x y
    simp only [mul_assoc, ← mul_sum, sδ (f1 m hm).1, sδ (f1 m hm).2]
  obtain ⟨X, hX⟩ : ∃ X : ℕ → ℕ → Fock, ∀ v p, X v p = ∑ m ∈ range ng, ∑ r ∈ range 616, tt v m r • Yv o p (gI m) (gJ m) (o.a r o.Ψ) - sv v p • o.Ψ := ⟨_, fun _ _ => rfl⟩
  obtain ⟨Z, hZ⟩ : ∃ X : ℕ → ℕ → Fock, ∀ v p, X v p = ∑ x ∈ range 1849, (sn p (x/43) * tt v (gm p (x/43)) (x%43)) • o.c (x/43) (o.a (x%43) o.Ψ) := ⟨_, fun _ _ => rfl⟩
  obtain ⟨y, hy⟩ : ∃ X : ℕ → ℕ → Fock, ∀ v m, X v m = ∑ r ∈ range 616, (if r < 43 then 0 else tt v m r) • o.a r o.Ψ := ⟨_, fun _ _ => rfl⟩
  have hZ' (v p) := (hZ v p).trans (sum_range_div_mod 43 43 fun q r => (sn p q * tt v (gm p q) r) • o.c q (o.a r o.Ψ))
  --> hZ' : ∀ (v p : ℕ), Z v p = ∑ i ∈ range 43, ∑ j ∈ range 43, (sn p i * tt v (gm p i) j) • (o.c i) ((o.a j) o.Ψ)
  have A := sum_nonneg (s := range 616) fun v _ => acomm o ng gI gJ f1 f2 (tt v) (sv v) (dv v) v (X v) (hX v)
  --> A : 0 ≤ ∑ i ∈ range 616, (dv i ^ 2 * o.γ i i + 2 * ∑ m ∈ range ng, ∑ r ∈ range 616, dv i * tt i m r * o.Γ (gI m) (gJ m) i r - 2 * ∑ p ∈ range 43, dv i * sv i p * o.γ i p + ∑ m ∈ range ng, ∑ n ∈ range ng, ∑ r ∈ range 616, tt i m r * tt i n r * o.Γ (gI m) (gJ m) (gI n) (gJ n) - ∑ m ∈ range ng, ∑ r ∈ range 616, ∑ u ∈ range 616, tt i m r * tt i m u * o.γ r u + ∑ p ∈ range 43, inner ℝ (X i p) (X i p))
  have B := sum_le_sum (s := range 616) fun v _ => xsplit o ng gI gJ f1 _ _ _ (fun p => exp_pos (p0 p)) (fun p => exp_pos (p1 p)) (fun p => exp_pos (p2 p)) f3
      (X v) (fun p => Z v p - sv v p • o.Ψ) (y v) fun p hp => by
    --> v : ℕ;  x✝ : v ∈ range 616;  p : ℕ;  hp : p ∈ range 43
    --> ⊢ X v p = Z v p - sv v p • o.Ψ + ∑ m ∈ range ng, (Yv o p (gI m) (gJ m)) (y v m)
    have : Z v p = ∑ m ∈ range ng, ∑ r ∈ range 43, tt v m r • Yv o p (gI m) (gJ m) (o.a r o.Ψ) := by
      rw [hZ', sum_comm, sum_comm (s := range ng)]; refine sum_congr rfl fun r _ => ?_
      --> r : ℕ;  x✝ : r ∈ range 43
      --> ⊢ ∑ x ∈ range 43, (sn p x * tt v (gm p x) r) • (o.c x) ((o.a r) o.Ψ) = ∑ x ∈ range ng, tt v x r • (Yv o p (gI x) (gJ x)) ((o.a r) o.Ψ)
      have e (q) (hq : q ∈ range 43) : sn p q * tt v (gm p q) r = ∑ m ∈ range ng, (δ (gI m) p * δ (gJ m) q * tt v m r - δ (gI m) q * δ (gJ m) p * tt v m r) := by
        rw [sum_sub_distrib, cv0 p hp q hq, cv0 q hq p hp, (f4 p hp q hq).2.1, sn, sub_mul]
      simp +contextual only [e, sum_smul]; rw [sum_comm]; refine sum_congr rfl fun m hm => ?_
      --> m : ℕ;  hm : m ∈ range ng
      --> ⊢ ∑ x ∈ range 43, (δ (gI m) p * δ (gJ m) x * tt v m r - δ (gI m) x * δ (gJ m) p * tt v m r) • (o.c x) ((o.a r) o.Ψ) = tt v m r • (Yv o p (gI m) (gJ m)) ((o.a r) o.Ψ)
      simp only [Yv, LinearMap.sub_apply, LinearMap.smul_apply]
      --> ⊢ … = tt v m r • (δ (gI m) p • (o.c (gJ m)) ((o.a r) o.Ψ) - δ (gJ m) p • (o.c (gI m)) ((o.a r) o.Ψ))
      generalize δ (gI m) p = α; generalize δ (gJ m) p = β
      --> α β : ℝ
      --> ⊢ ∑ x ∈ range 43, (α * δ (gJ m) x * tt v m r - δ (gI m) x * β * tt v m r) • (o.c x) ((o.a r) o.Ψ) = tt v m r • (α • (o.c (gJ m)) ((o.a r) o.Ψ) - β • (o.c (gI m)) ((o.a r) o.Ψ))
      simp [δ, sub_smul, f1 m hm]; /-> ⊢ (α * tt v m r) • (o.c (gJ m)) ((o.a r) o.Ψ) - (β * tt v m r) • (o.c (gI m)) ((o.a r) o.Ψ) = … -/ module
    rw [hX, sub_add_eq_add_sub, sub_left_inj, this, ← sum_add_distrib]; scg
    --> x✝ : x✝¹ ∈ range ng
    --> ⊢ ∑ r ∈ range 616, tt v x✝¹ r • (Yv o p (gI x✝¹) (gJ x✝¹)) ((o.a r) o.Ψ) = ∑ r ∈ range 43, tt v x✝¹ r • (Yv o p (gI x✝¹) (gJ x✝¹)) ((o.a r) o.Ψ) + (Yv o p (gI x✝¹) (gJ x✝¹)) (y v x✝¹)
    rw [hy, map_sum, ← s43, ← sum_add_distrib]; scg; /-> x✝² : x✝³ ∈ range ng;  x✝ : x✝¹ ∈ range 616  ⊢ tt v x✝³ x✝¹ • (Yv o p (gI x✝³) (gJ x✝³)) ((o.a x✝¹) o.Ψ) = (if x✝¹ < 43 then tt v x✝³ x✝¹ • (Yv o p (gI x✝³) (gJ x✝³)) ((o.a x✝¹) o.Ψ) else 0) + (Yv o p (gI x✝³) (gJ x✝³)) ((if x✝¹ < 43 then 0 else tt v x✝³ x✝¹) • (o.a x✝¹) o.Ψ) -/ split_ifs <;> simp
  --> B : ∑ i ∈ range 616, ∑ p ∈ range 43, inner ℝ (X i p) (X i p) ≤ ∑ i ∈ range 616, (∑ p ∈ range 43, 1 / rexp (p0 p) * inner ℝ (Z i p - sv i p • o.Ψ) (Z i p - sv i p • o.Ψ) + ∑ m ∈ range ng, (1 / rexp (p1 m) + 1 / rexp (p2 m)) * inner ℝ (y i m) (y i m))
  simp only [← w0.eq_1, ← w1.eq_1, real_inner_sub_sub_self] at B
  --> B : … ≤ ∑ x ∈ range 616, (∑ x_1 ∈ range 43, w0 x_1 * (inner ℝ (Z x x_1) (Z x x_1) - 2 * inner ℝ (Z x x_1) (sv x x_1 • o.Ψ) + inner ℝ (sv x x_1 • o.Ψ) (sv x x_1 • o.Ψ)) + ∑ x_1 ∈ range ng, w1 x_1 * inner ℝ (y x x_1) (y x x_1))
  simp only [real_inner_smul_left, real_inner_smul_right, o.normal, mul_add, mul_sub, mul_one, ← sq, mul_left_comm _ (2:ℝ), sum_add_distrib, sum_sub_distrib, ← mul_sum _ _ (2:ℝ)] at A B
  --> A : 0 ≤ ∑ x ∈ range 616, dv x ^ 2 * o.γ x x + 2 * ∑ i ∈ range 616, … - 2 * ∑ i ∈ range 616, … + ∑ x ∈ range 616, ∑ m ∈ range ng, ∑ n ∈ range ng, ∑ r ∈ range 616, tt x m r * tt x n r * o.Γ (gI m) (gJ m) (gI n) (gJ n) - ∑ x ∈ range 616, ∑ m ∈ range ng, ∑ r ∈ range 616, ∑ u ∈ range 616, tt x m r * tt x m u * o.γ r u + ∑ x ∈ range 616, ∑ p ∈ range 43, inner ℝ (X x p) (X x p)
  --> B : … ≤ ∑ x ∈ range 616, ∑ x_1 ∈ range 43, w0 x_1 * inner ℝ (Z x x_1) (Z x x_1) - 2 * ∑ i ∈ range 616, ∑ i_1 ∈ range 43, w0 i_1 * (sv i i_1 * inner ℝ (Z i i_1) o.Ψ) + ∑ x ∈ range 616, ∑ x_1 ∈ range 43, w0 x_1 * sv x x_1 ^ 2 + ∑ x ∈ range 616, …
  have eX : ∑ v ∈ range 616, ∑ p ∈ range 43, w0 p * ⟪Z v p, Z v p⟫ = ∑ x ∈ range 1849, ∑ y ∈ range 1849, XV (max x y) (min x y) * ⟪o.c (x/43) (o.a (x%43) o.Ψ), o.c (y/43) (o.a (y%43) o.Ψ)⟫ := by
    simp only [hZ, gram, mul_sum]; rw [sum_comm_cycle]; scg; rw [sum_comm_cycle]; scg
    --> x✝³ : ℕ;  x✝² : x✝³ ∈ range 1849;  x✝¹ : ℕ;  x✝ : x✝¹ ∈ range 1849
    --> ⊢ ∑ x ∈ range 616, ∑ y ∈ range 43, w0 y * (sn y (x✝³ / 43) * tt x (gm y (x✝³ / 43)) (x✝³ % 43) * (sn y (x✝¹ / 43) * tt x (gm y (x✝¹ / 43)) (x✝¹ % 43)) * inner ℝ ((o.c (x✝³ / 43)) ((o.a (x✝³ % 43)) o.Ψ)) ((o.c (x✝¹ / 43)) ((o.a (x✝¹ % 43)) o.Ψ))) = XV (max x✝³ x✝¹) (min x✝³ x✝¹) * inner ℝ ((o.c (x✝³ / 43)) ((o.a (x✝³ % 43)) o.Ψ)) ((o.c (x✝¹ / 43)) ((o.a (x✝¹ % 43)) o.Ψ))
    rw [mm (g := XV) (fun _ _ => rfl) (fun i j => by scg; rw [ZZ_s, mul_right_comm (w0 _)]; simp only [or_comm]), sum_comm, sum_mul]; scg
    --> x✝⁴ : x✝⁵ ∈ range 1849;  x✝ : x✝¹ ∈ range 43  ⊢ (long)
    split_ifs with h
    --> h : sn x✝¹ (x✝⁵ / 43) = 0 ∨ sn x✝¹ (x✝³ / 43) = 0
    --> ⊢ ∑ x ∈ range 616, w0 x✝¹ * (sn x✝¹ (x✝⁵ / 43) * tt x (gm x✝¹ (x✝⁵ / 43)) (x✝⁵ % 43) * (sn x✝¹ (x✝³ / 43) * tt x (gm x✝¹ (x✝³ / 43)) (x✝³ % 43)) * inner ℝ ((o.c (x✝⁵ / 43)) ((o.a (x✝⁵ % 43)) o.Ψ)) …) = 0 * inner ℝ ((o.c (x✝⁵ / 43)) ((o.a (x✝⁵ % 43)) o.Ψ)) …
    · rcases h with h | h <;> simp [h]
    --> h : ¬(sn x✝¹ (x✝⁵ / 43) = 0 ∨ sn x✝¹ (x✝³ / 43) = 0)
    --> ⊢ ∑ x ∈ range 616, w0 x✝¹ * (sn x✝¹ (x✝⁵ / 43) * tt x (gm x✝¹ (x✝⁵ / 43)) (x✝⁵ % 43) * (sn x✝¹ (x✝³ / 43) * tt x (gm x✝¹ (x✝³ / 43)) (x✝³ % 43)) * inner ℝ ((o.c (x✝⁵ / 43)) ((o.a (x✝⁵ % 43)) o.Ψ)) …) = w0 x✝¹ * sn x✝¹ (x✝⁵ / 43) * sn x✝¹ (x✝³ / 43) * ZZ (gm x✝¹ (x✝⁵ / 43)) (x✝⁵ % 43) (gm x✝¹ (x✝³ / 43)) (x✝³ % 43) * inner ℝ ((o.c (x✝⁵ / 43)) ((o.a (x✝⁵ % 43)) o.Ψ)) …
    · rw [ZZ_eq, mul_sum, sum_mul]; scg; ring
  have eL : ∑ v ∈ range 616, ∑ p ∈ range 43, w0 p * (sv v p * ⟪Z v p, o.Ψ⟫) = S2 fun q r => XL q r * o.γ q r := by
    simp only [hZ', sum_inner, real_inner_smul_left, caΨ, mul_sum, XL, sum_mul, S2]
    --> ⊢ ∑ x ∈ range 616, ∑ x_1 ∈ range 43, ∑ x_2 ∈ range 43, ∑ i ∈ range 43, w0 x_1 * (sv x x_1 * (sn x_1 x_2 * tt x (gm x_1 x_2) i * o.γ x_2 i)) = ∑ x ∈ range 43, ∑ q ∈ range 43, ∑ x_1 ∈ range 616, ∑ i ∈ range 43, w0 i * sv x_1 i * (sn i x * tt x_1 (gm i x) q) * o.γ x q
    rw [sum_comm_cycle]; scg; rw [sum_comm_cycle]; scg; scg; scg; /-> x✝⁷ : ℕ;  x✝⁶ : x✝⁷ ∈ range 43;  x✝⁵ : ℕ;  x✝⁴ : x✝⁵ ∈ range 43;  x✝³ : ℕ;  x✝² : x✝³ ∈ range 616;  x✝¹ : ℕ;  x✝ : x✝¹ ∈ range 43  ⊢ w0 x✝¹ * (sv x✝³ x✝¹ * (sn x✝¹ x✝⁷ * tt x✝³ (gm x✝¹ x✝⁷) x✝⁵ * o.γ x✝⁷ x✝⁵)) = w0 x✝¹ * sv x✝³ x✝¹ * (sn x✝¹ x✝⁷ * tt x✝³ (gm x✝¹ x✝⁷) x✝⁵) * o.γ x✝⁷ x✝⁵ -/ ring
  have eR : ∑ v ∈ range 616, ∑ m ∈ range ng, ∑ r ∈ range 616, ∑ u ∈ range 616, tt v m r * tt v m u * o.γ r u - ∑ v ∈ range 616, ∑ m ∈ range ng, w1 m * ⟪y v m, y v m⟫ =
      ∑ r ∈ range 616, ∑ u ∈ range 616, RV (max r u) (min r u) * o.γ r u := by
    simp only [hy, gram, mul_sum, ← sum_sub_distrib]; rw [sum_comm_cycle]; scg; rw [sum_comm_cycle]; scg
    --> x✝³ : ℕ;  x✝² : x✝³ ∈ range 616;  x✝¹ : ℕ;  x✝ : x✝¹ ∈ range 616
    --> ⊢ ∑ x ∈ range 616, ∑ y ∈ range ng, (tt x y x✝³ * tt x y x✝¹ * o.γ x✝³ x✝¹ - w1 y * (((if x✝³ < 43 then 0 else tt x y x✝³) * if x✝¹ < 43 then 0 else tt x y x✝¹) * inner ℝ ((o.a x✝³) o.Ψ) ((o.a x✝¹) o.Ψ))) = RV (max x✝³ x✝¹) (min x✝³ x✝¹) * o.γ x✝³ x✝¹
    rw [mm (g := RV) (fun _ _ => rfl) (fun i j => by scg; rw [ZZ_s]; simp only [or_comm]), sum_comm, sum_mul]; scg
    --> x✝⁴ : x✝⁵ ∈ range 616;  x✝ : x✝¹ ∈ range ng
    --> ⊢ ∑ x ∈ range 616, (tt x x✝¹ x✝⁵ * tt x x✝¹ x✝³ * o.γ x✝⁵ x✝³ - w1 x✝¹ * (((if x✝⁵ < 43 then 0 else tt x x✝¹ x✝⁵) * if x✝³ < 43 then 0 else tt x x✝¹ x✝³) * inner ℝ ((o.a x✝⁵) o.Ψ) ((o.a x✝³) o.Ψ))) = (1 - if x✝⁵ < 43 ∨ x✝³ < 43 then 0 else w1 x✝¹) * ZZ x✝¹ x✝⁵ x✝¹ x✝³ * o.γ x✝⁵ x✝³
    rw [ZZ_eq, mul_sum, sum_mul]; scg; simp only [ite_or, SpinOrbitals.γ]; /-> x✝⁶ : x✝⁷ ∈ range 616;  x✝² : x✝³ ∈ range ng  ⊢ tt x✝¹ x✝³ x✝⁷ * tt x✝¹ x✝³ x✝⁵ * inner ℝ ((o.a x✝⁷) o.Ψ) ((o.a x✝⁵) o.Ψ) - w1 x✝³ * (((if x✝⁷ < 43 then 0 else tt x✝¹ x✝³ x✝⁷) * if x✝⁵ < 43 then 0 else tt x✝¹ x✝³ x✝⁵) * inner ℝ ((o.a x✝⁷) o.Ψ) ((o.a x✝⁵) o.Ψ)) = (1 - if x✝⁷ < 43 then 0 else if x✝⁵ < 43 then 0 else w1 x✝³) * (tt x✝¹ x✝³ x✝⁷ * tt x✝¹ x✝³ x✝⁵) * inner ℝ ((o.a x✝⁷) o.Ψ) ((o.a x✝⁵) o.Ψ) -/ split_ifs <;> ring
  have eQ : ∑ v ∈ range 616, ∑ m ∈ range ng, ∑ n ∈ range ng, ∑ r ∈ range 616, tt v m r * tt v n r * o.Γ (gI m) (gJ m) (gI n) (gJ n) =
      ∑ m ∈ range ng, ∑ n ∈ range ng, QV (max m n) (min m n) * o.Γ (gI m) (gJ m) (gI n) (gJ n) := by
    rw [sum_comm]; scg; rw [sum_comm]; scg; rw [mm (g := QV) (fun _ _ => rfl) (fun i j => by scg; rw [ZZ_s]), sum_comm]
    --> x✝³ : ℕ;  x✝² : x✝³ ∈ range ng;  x✝¹ : ℕ;  x✝ : x✝¹ ∈ range ng
    --> ⊢ ∑ y ∈ range 616, ∑ x ∈ range 616, tt x x✝³ y * tt x x✝¹ y * o.Γ (gI x✝³) (gJ x✝³) (gI x✝¹) (gJ x✝¹) = (∑ r ∈ range 616, ZZ x✝³ r x✝¹ r) * o.Γ (gI x✝³) (gJ x✝³) (gI x✝¹) (gJ x✝¹)
    simp only [ZZ_eq, sum_mul]
  have eB : ∑ m ∈ range ng, bz o.Γ m = 2 * ∑ v ∈ range 616, ∑ m ∈ range ng, ∑ r ∈ range 616, dv v * tt v m r * o.Γ (gI m) (gJ m) v r +
      ∑ m ∈ range ng, (2 * S2 (fun r u => Fg m r u * o.Γ (gI m) (gJ m) r u) - ∑ n ∈ range ng, gQ m n * o.Γ (gI m) (gJ m) (gI n) (gJ n)) := by
    rw [sum_comm, mul_sum, ← sum_add_distrib]; refine sum_congr rfl fun m hm => ?_
    --> m : ℕ;  hm : m ∈ range ng
    --> ⊢ bz o.Γ m = 2 * ∑ x ∈ range 616, ∑ r ∈ range 616, dv x * tt x m r * o.Γ (gI m) (gJ m) x r + …
    have := (HB.1 m (mem_range.1 hm)).1
    --> this : gc m < 3
    rw [bz, ← sum_sp2 (by omega) (by omega) (gF m) (o.Γ (gI m) (gJ m))]
    --> ⊢ 2 * ∑ r ∈ range 616, ∑ u ∈ range 616, (if spn r = (gc m + 1) / 2 ∧ spn u = gc m / 2 then gF m (lo r) (lo u) else 0) * o.Γ (gI m) (gJ m) r u - … = 2 * ∑ x ∈ range 616, ∑ r ∈ range 616, dv x * tt x m r * o.Γ (gI m) (gJ m) x r + ((2 * S2 fun r u => Fg m r u * o.Γ (gI m) (gJ m) r u) - ∑ n ∈ range ng, gQ m n * o.Γ (gI m) (gJ m) (gI n) (gJ n))
    simp only [← Fg.eq_1]; rw [fsplit _ _ (o.Γ_swap_right _ _)]; /-> ⊢ 2 * ((S2 …) + ∑ v ∈ range 616, ∑ r ∈ range 616, dv v * tt v m r * o.Γ (gI m) (gJ m) v r) - … = 2 * ∑ x ∈ range 616, ∑ r ∈ range 616, dv x * tt x m r * o.Γ (gI m) (gJ m) x r + ((2 * S2 fun r u => Fg m r u * o.Γ (gI m) (gJ m) r u) - ∑ n ∈ range ng, gQ m n * o.Γ (gI m) (gJ m) (gI n) (gJ n)) -/ ring
  have eK : ∑ m ∈ range ng, (2 * S2 (fun r u => Fg m r u * o.Γ (gI m) (gJ m) r u) - ∑ n ∈ range ng, (gQ m n + QV (max m n) (min m n)) * o.Γ (gI m) (gJ m) (gI n) (gJ n)) =
      S4 fun p q r s => so p q * (2 * Fg (gm p q) r s - so r s * (gQ (gm p q) (gm r s) + QV (max (gm p q) (gm r s)) (min (gm p q) (gm r s)))) * o.Γ p q r s := by
    rw [cv fun m i j => 2 * S2 (fun r u => Fg m r u * o.Γ i j r u) - ∑ n ∈ range ng, (gQ m n + QV (max m n) (min m n)) * o.Γ i j (gI n) (gJ n)]
    --> ⊢ ∑ p ∈ range 43, ∑ q ∈ range 43, so p q * ((2 * S2 fun r u => Fg (gm p q) r u * o.Γ p q r u) - ∑ n ∈ range ng, (gQ (gm p q) n + QV (max (gm p q) n) (min (gm p q) n)) * o.Γ p q (gI n) (gJ n)) = …
    refine sum_congr rfl fun p _ => sum_congr rfl fun q _ => ?_
    --> p : ℕ;  x✝¹ : p ∈ range 43;  q : ℕ;  x✝ : q ∈ range 43
    --> ⊢ … = ∑ r ∈ range 43, ∑ s ∈ range 43, (fun p q r s => …) p q r s
    rw [cv fun n r s => (gQ (gm p q) n + QV (max (gm p q) n) (min (gm p q) n)) * o.Γ p q r s]
    --> ⊢ so p q * (… - ∑ p_1 ∈ range 43, ∑ q_1 ∈ range 43, so p_1 q_1 * ((gQ (gm p q) (gm p_1 q_1) + QV (max (gm p q) (gm p_1 q_1)) (min (gm p q) (gm p_1 q_1))) * o.Γ p q p_1 q_1)) = …
    simp only [S2, mul_sum, ← sum_sub_distrib]; scg; scg; /-> x✝² : x✝³ ∈ range 43;  x✝ : x✝¹ ∈ range 43  ⊢ so p q * (2 * (Fg (gm p q) x✝³ x✝¹ * o.Γ p q x✝³ x✝¹) - so x✝³ x✝¹ * ((gQ (gm p q) (gm x✝³ x✝¹) + QV (max (gm p q) (gm x✝³ x✝¹)) (min (gm p q) (gm x✝³ x✝¹))) * o.Γ p q x✝³ x✝¹)) = so p q * (2 * Fg (gm p q) x✝³ x✝¹ - so x✝³ x✝¹ * (gQ (gm p q) (gm x✝³ x✝¹) + QV (max (gm p q) (gm x✝³ x✝¹)) (min (gm p q) (gm x✝³ x✝¹)))) * o.Γ p q x✝³ x✝¹ -/ ring
  have pG := Fock.sum_inner_nonneg zGp fun x => if x ∈ range 1849 then o.c (x/43) (o.a (x%43) o.Ψ) else o.Ψ
  --> pG : 0 ≤ ∑ i ∈ range 1850, ∑ j ∈ range 1850, zG i j * inner ℝ (if i ∈ range 1849 then (o.c (i / 43)) ((o.a (i % 43)) o.Ψ) else o.Ψ) (if j ∈ range 1849 then (o.c (j / 43)) ((o.a (j % 43)) o.Ψ) else o.Ψ)
  simp +contextual only [sum_range_succ _ 1849, if_true, notMem_range_self, if_false, sum_add_distrib, real_inner_comm (o.c _ _) o.Ψ, caΨ, o.normal] at pG
  --> pG : 0 ≤ ∑ x ∈ range 1849, ∑ x_1 ∈ range 1849, zG x x_1 * inner ℝ ((o.c (x / 43)) ((o.a (x % 43)) o.Ψ)) ((o.c (x_1 / 43)) ((o.a (x_1 % 43)) o.Ψ)) + ∑ x ∈ range 1849, zG x 1849 * o.γ (x / 43) (x % 43) + (∑ x ∈ range 1849, zG 1849 x * o.γ (x / 43) (x % 43) + zG 1849 1849 * 1)
  have fl (f : ℕ → ℝ) : ∑ x ∈ range 1849, f x * o.γ (x/43) (x%43) = S2 fun r u => f (43*r+u) * o.γ r u := by
    rw [S2, ← sum_range_div_mod]; /-> ⊢ … = ∑ p ∈ range (43 * 43), f (43 * (p / 43) + p % 43) * o.γ (p / 43) (p % 43) -/ simp only [Nat.div_add_mod]
  rw [fl, fl] at pG
  --> pG : 0 ≤ (… + S2 fun r u => zG (43 * r + u) 1849 * o.γ r u) + ((S2 fun r u => zG 1849 (43 * r + u) * o.γ r u) + zG 1849 1849 * 1)
  have eG := GΓ o GG
  --> eG : (S4 fun q r t u => GG q r t u * inner ℝ ((o.c q) ((o.a r) o.Ψ)) ((o.c t) ((o.a u) o.Ψ))) = (S2 fun r u => (∑ q ∈ range 43, GG q r q u) * o.γ r u) - S4 fun r t u q => GG q r t u * o.Γ r t u q
  conv_lhs at eG => rw [← flat]; simp only [GG, Nat.div_add_mod, add_mul, sum_add_distrib]
  --> eG : ∑ x ∈ range 1849, ∑ x_1 ∈ range 1849, XV (max x x_1) (min x x_1) * inner ℝ ((o.c (x / 43)) ((o.a (x % 43)) o.Ψ)) ((o.c (x_1 / 43)) ((o.a (x_1 % 43)) o.Ψ)) + ∑ x ∈ range 1849, ∑ x_1 ∈ range 1849, zG x x_1 * inner ℝ ((o.c (x / 43)) ((o.a (x % 43)) o.Ψ)) ((o.c (x_1 / 43)) ((o.a (x_1 % 43)) o.Ψ)) = …
  have pQ : 0 ≤ S4 (fun p q r s => Qa p q r s * (δ p r * (δ q s/2 - o.γ q s))) + S4 fun p q r s => zQ p q r s * o.Γ p q r s := by
    unfold Qa; rw [S4anti, ← S4a]
    --> ⊢ 0 ≤ S4 fun p q r s => zQ p q r s * (δ p r * (δ q s / 2 - o.γ q s) - δ q r * (δ p s / 2 - o.γ p s) - δ p s * (δ q r / 2 - o.γ q r) + δ q s * (δ p r / 2 - o.γ p r)) + zQ p q r s * o.Γ p q r s
    refine (psd4 zQp fun p q => o.c p (o.c q o.Ψ)).trans_eq (S4c fun p q r s => ?_)
    --> p q r s : ℕ  ⊢ zQ p q r s * inner ℝ ((o.c p) ((o.c q) o.Ψ)) ((o.c r) ((o.c s) o.Ψ)) = …
    rw [o.Q, o.γ_comm s q, o.γ_comm r p, o.γ_comm r q, o.γ_comm s p, o.Γ_comm r s]; /-> ⊢ zQ p q r s * (δ p r * δ q s - δ p s * δ q r - δ p r * o.γ q s - δ q s * o.γ p r + δ p s * o.γ q r + δ q r * o.γ p s + o.Γ p q r s) = … -/ ring
  rw [S4d Qa fun q s => δ q s/2 - o.γ q s] at pQ
  --> pQ : 0 ≤ (S2 fun q s => (∑ p ∈ range 43, Qa p q p s) * (δ q s / 2 - o.γ q s)) + …
  have pP : 0 ≤ S4 fun p q r s => KK p q r s * o.Γ p q r s := by
    have h : 0 ≤ S4 fun p q r s => KA p q r s * o.Γ p q r s := psd4 Kp fun p q => o.a q (o.a p o.Ψ)
    simp only [KA, add_mul _ (dl _ _ * _), S4a, S4anti KK] at h
    --> h : 0 ≤ ((S4 fun p q r s => KK p q r s * (o.Γ p q r s - o.Γ q p r s - o.Γ p q s r + o.Γ q p s r)) + S4 fun p q r s => dl p r * dl q s * o.Γ p q r s) + S4 fun p q r s => dl q r * dl p s * o.Γ p q r s
    rw [s12 fun p q r s => dl q r * dl p s * o.Γ p q r s, ← S4a, ← S4a, S4c (g := fun p q r s => 4*(KK p q r s * o.Γ p q r s))] at h
    --> h : 0 ≤ S4 fun p q r s => 4 * (KK p q r s * o.Γ p q r s)
    · simp only [S4, ← mul_sum _ _ (4:ℝ)] at h ⊢; /-> h : 0 ≤ 4 * ∑ i ∈ range 43, ∑ i_1 ∈ range 43, ∑ i_2 ∈ range 43, ∑ i_3 ∈ range 43, KK i i_1 i_2 i_3 * o.Γ i i_1 i_2 i_3  ⊢ 0 ≤ ∑ x ∈ range 43, ∑ x_1 ∈ range 43, ∑ x_2 ∈ range 43, ∑ x_3 ∈ range 43, KK x x_1 x_2 x_3 * o.Γ x x_1 x_2 x_3 -/ linarith
    --> h : 0 ≤ S4 fun p q r s => … + dl p r * dl q s * o.Γ p q r s + dl p r * dl q s * o.Γ q p r s
    --> ⊢ ∀ (p q r s : ℕ), KK p q r s * (o.Γ p q r s - o.Γ q p r s - o.Γ p q s r + o.Γ q p s r) + dl p r * dl q s * o.Γ p q r s + dl p r * dl q s * o.Γ q p r s = 4 * (KK p q r s * o.Γ p q r s)
    · intro p q r s; rw [o.Γ_swap_left q p, o.Γ_swap_left q p, o.Γ_swap_right p q s r]; /-> p q r s : ℕ  ⊢ KK p q r s * (o.Γ p q r s - -o.Γ p q r s - -o.Γ p q r s + - -o.Γ p q r s) + dl p r * dl q s * o.Γ p q r s + dl p r * dl q s * -o.Γ p q r s = 4 * (KK p q r s * o.Γ p q r s) -/ ring
  have p1 : 0 ≤ S2 fun p q => z1 p q * (δ p q - o.γ p q) := by
    refine (Fock.sum_inner_nonneg z1p fun p => o.c p o.Ψ).trans_eq ?_
    --> ⊢ ∑ i ∈ range 43, ∑ j ∈ range 43, z1 i j * inner ℝ ((o.c i) o.Ψ) ((o.c j) o.Ψ) = …
    scg; scg; rw [o.inner_c, o.normal, real_inner_comm, mul_one]; /-> x✝³ : ℕ;  x✝² : x✝³ ∈ range 43;  x✝¹ : ℕ;  x✝ : x✝¹ ∈ range 43  ⊢ z1 x✝³ x✝¹ * (δ x✝³ x✝¹ - inner ℝ ((o.a x✝³) o.Ψ) ((o.a x✝¹) o.Ψ)) = (fun p q => z1 p q * (δ p q - o.γ p q)) x✝³ x✝¹ -/ rfl
  have eh : ∑ r ∈ range 616, ∑ u ∈ range 616, h2 r u * o.γ r u = ∑ r ∈ range 616, ∑ u ∈ range 616, RV (max r u) (min r u) * o.γ r u - ∑ v ∈ range 616, dv v^2 * o.γ v v
      + (2 * ∑ v ∈ range 616, ∑ p ∈ range 43, dv v * sv v p * o.γ v p + S2 fun r u => hA r u * o.γ r u) := by
    simp +contextual only [h2, add_mul, sub_mul, sum_add_distrib, sum_sub_distrib, ite_mul, zero_mul, s43, sum_ite_irrel, sum_const_zero, dl_eq, sum_ite_eq, if_true, one_mul, mul_sum, mul_assoc, S2]
  rw [eh, eB, k2, dδ]
  simp only [KK, hA, S2, S4, add_mul, sub_mul, mul_sub, mul_add, sum_add_distrib, sum_sub_distrib, mul_assoc (2:ℝ), ← mul_sum _ _ (2:ℝ)] at eK pP p1 pQ eG pG eL ⊢
  --> p1 : 0 ≤ ∑ x ∈ range 43, ∑ x_1 ∈ range 43, z1 x x_1 * δ x x_1 - ∑ x ∈ range 43, ∑ x_1 ∈ range 43, z1 x x_1 * o.γ x x_1
  --> pQ : 0 ≤ ∑ x ∈ range 43, ∑ x_1 ∈ range 43, (∑ p ∈ range 43, Qa p x p x_1) * (δ x x_1 / 2) - ∑ x ∈ range 43, ∑ x_1 ∈ range 43, (∑ p ∈ range 43, Qa p x p x_1) * o.γ x x_1 + ∑ x ∈ range 43, ∑ x_1 ∈ range 43, ∑ x_2 ∈ range 43, ∑ x_3 ∈ range 43, zQ x x_1 x_2 x_3 * o.Γ x x_1 x_2 x_3
  --> eG : … = ∑ x ∈ range 43, ∑ x_1 ∈ range 43, (∑ q ∈ range 43, GG q x q x_1) * o.γ x x_1 - ∑ x ∈ range 43, ∑ x_1 ∈ range 43, ∑ x_2 ∈ range 43, ∑ x_3 ∈ range 43, GG x_3 x x_1 x_2 * o.Γ x x_1 x_2 x_3
  --> pG : 0 ≤ … + ∑ x ∈ range 43, ∑ x_1 ∈ range 43, zG (43 * x + x_1) 1849 * o.γ x x_1 + (∑ x ∈ range 43, ∑ x_1 ∈ range 43, zG 1849 (43 * x + x_1) * o.γ x x_1 + zG 1849 1849 * 1)
  --> eL : … = ∑ x ∈ range 43, ∑ x_1 ∈ range 43, XL x x_1 * o.γ x x_1  ⊢ (long)
  linarith only [A, B, eX, eL, eR, eQ, eK, pG, eG, pQ, pP, p1]
end W
end
end

-- Module Low
def Low.Facts : Prop :=
  ((0 : ℝ) ≤ (Numerics.«de»)) ∧
  (Numerics.psd (616 : ℕ) fun «r» «u» : ℕ => (((Numerics.«hF» «r» «u») + (Numerics.«h2» «r» «u»)) + ((Numerics.«dl» «r» «u») * (if ((Numerics.«spn» «r») = (1 : ℕ)) then (Numerics.«de») else (0 : ℝ))))) ∧
  True
section
noncomputable section
namespace W
open QM Real Finset Numerics
open SpinOrbitals (δ)
theorem lower (HY : Yuk.Facts) (HR : Rad.Facts) (HC : Cr.Facts) (HO : One.Facts) (HB : Baz.Facts) (HT : Two.Facts) (H : Low.Facts) : EL ≤ quantity := by
  have Reg := regular_molecule 18 13 nuclei
  --> Reg : Regular (molecule 18 13 nuclei)
  refine Reg.le_groundEnergy_iff_states.2 fun ψ ⟨a1, a2, hP, hn⟩ => ?_
  --> ψ : (Fin 18 → Space) → ℝ;  x✝ : (molecule 18 13 nuclei).IsState ψ;  a1 : ContDiff ℝ (↑⊤) ψ
  --> a2 : HasCompactSupport ψ;  hP : (molecule 18 13 nuclei).Allowed ψ
  --> hn : ∫ (x : Fin 18 → Space), ψ x ^ 2 = 1  ⊢ EL ≤ (molecule 18 13 nuclei).energy ψ
  have hψ : Test ψ := ⟨a1, a2⟩
  clear a1 a2
  replace hP : Pauli 13 ψ := hP
  choose φ T hφ using modes HB
  --> φ : ℕ → ℕ → Space → ℝ;  T : ∀ (s p : ℕ), Trial (φ s p)
  --> hφ : ∀ s < 2, (∀ i < 308, ∀ (x : Space), b i x = ∑ p ∈ range 308, gB s i p * φ s p x) ∧ psd 308 fun p q => dl p q - ∫ (x : Space), φ s p x * φ s q x
  obtain ⟨o, o1, o2⟩ := exists_spinOrbitals (n := 616) spn (f := fun r => φ (spn r) (lo r)) (by omega) hP hψ.rapid hn (fun _ _ => (T _ _).rapid) <| by
    --> ⊢ psd 616 fun p q => δ p q - δ (spn p) (spn q) * ∫ (y : Space), φ (spn p) (lo p) y * φ (spn q) (lo q) y
    refine psd_congr (psd_of_blocks (n := 616) (size := fun _ => 308) (fun s hs => (hφ s hs).2) spn lo fun i hi => ⟨spn_lt i, lo_lt hi⟩) fun i _ j _ => ?_
    --> i : ℕ;  x✝¹ : i < 616;  j : ℕ;  x✝ : j < 616
    --> ⊢ (if spn i = spn j then dl (lo i) (lo j) - ∫ (x : Space), φ (spn i) (lo i) x * φ (spn i) (lo j) x else 0) = δ i j - δ (spn i) (spn j) * ∫ (y : Space), φ (spn i) (lo i) y * φ (spn j) (lo j) y
    by_cases h : spn i = spn j
    --> h : spn i = spn j
    · have : lo i = lo j ↔ i = j := ⟨fun k => by rw [← gl_inv i, h, k, gl_inv], fun k => k ▸ rfl⟩
      simp [h, dl_eq, δ, this]
    --> h : ¬spn i = spn j
    · simp [h, δ, show i ≠ j from fun k => h (k ▸ rfl)]
  --> o : SpinOrbitals spn (spinCount 18 13)
  --> o1 : ∀ p < 616, ∀ q < 616, spn p = spn q → o.γ p q = spinRdm₁ 13 ψ (spn p) (φ (spn p) (lo p)) (φ (spn q) (lo q))
  --> o2 : ∀ p < 616, ∀ q < 616, ∀ r < 616, ∀ s < 616, spn p = spn r → spn q = spn s → o.Γ p q r s = spinRdm₂ 13 ψ (spn p) (spn q) (φ (spn p) (lo p)) (φ (spn q) (lo q)) (φ (spn r) (lo r)) (φ (spn s) (lo s))
  have B := bazley HR HB hψ hP φ T (fun s hs => (hφ s hs).1) o.Γ fun s hs t ht p hp q hq r hr u hu => by
    --> s : ℕ;  hs : s < 2;  t : ℕ;  ht : t < 2;  p : ℕ;  hp : p < 308;  q : ℕ;  hq : q < 308;  r : ℕ
    --> hr : r < 308;  u : ℕ;  hu : u < 308
    --> ⊢ o.Γ (gl s p) (gl t q) (gl s r) (gl t u) = spinRdm₂ 13 ψ s t (φ s p) (φ t q) (φ s r) (φ t u)
    rw [o2] <;> simp only [gl_ok hs hp, gl_ok ht hq, gl_ok hs hr, gl_ok ht hu]
  --> B : ∑ m ∈ range ng, bz o.Γ m ≤ ∑ i, ∑ j < i, ∫ (x : Config 18), wr 6 ‖x i - x j‖ * ψ x ^ 2
  have O := sum_le_sum (s := range 2) fun s hs => show spinCount 18 13 s * eu + ∑ p ∈ range 308, ∑ q ∈ range 308, hB s p q * o.γ (gl s p) (gl s q) ≤
      ∑ i with spin 13 i = s, ((∫ x, gradSqOf i ψ x)/2 + ∫ x, vv (x i) * ψ x^2) by
    rw [mem_range] at hs
    --> hs : s < 2
    refine le_of_eq_of_le ?_ (lift_spin (t := range 308) (M := fun p q => -hB s p q) (f := φ s) (e := eu) s (by omega) hψ vv_wt (fun _ _ => (T _ _).rapid) fun u hu => ?_)
    --> ⊢ … = (↑(spinCount 18 13 s) * eu * ∫ (x : Config 18), ψ x ^ 2) - ∑ a ∈ range 308, ∑ b ∈ range 308, -hB s a b * spinRdm₁ 13 ψ s (φ s a) (φ s b)
    · simp only [hn, mul_one, neg_mul, sum_neg_distrib, sub_neg_eq_add, add_right_inj]
      --> ⊢ … = ∑ x ∈ range 308, ∑ x_1 ∈ range 308, hB s x x_1 * spinRdm₁ 13 ψ s (φ s x) (φ s x_1)
      refine sum_congr rfl fun p hp => sum_congr rfl fun q hq => ?_
      --> p : ℕ;  hp : p ∈ range 308;  q : ℕ;  hq : q ∈ range 308
      --> ⊢ hB s p q * o.γ (gl s p) (gl s q) = hB s p q * spinRdm₁ 13 ψ s (φ s p) (φ s q)
      rw [o1] <;> simp only [gl_ok hs (mem_range.1 hp), gl_ok hs (mem_range.1 hq)]
    --> u : Space → ℝ;  hu : Test u
    --> ⊢ eu * ∫ (y : Space), u y ^ 2 ≤ form₁ vv u u + ∑ a ∈ range 308, ∑ b ∈ range 308, -hB s a b * ((∫ (y : Space), φ s a y * u y) * ∫ (y : Space), φ s b y * u y)
    · simp only [neg_mul, sum_neg_distrib, le_add_neg_iff_add_le]
      --> ⊢ (eu * ∫ (y : Space), u y ^ 2) + ∑ x ∈ range 308, ∑ x_1 ∈ range 308, hB s x x_1 * ((∫ (y : Space), φ s x y * u y) * ∫ (y : Space), φ s x_1 y * u y) ≤ form₁ vv u u
      refine le_of_eq_of_le ?_ (onebody HY HR HC HO hu.trial)
      --> ⊢ … = (eu * ∫ (x : Space), u x ^ 2) + bil 308 oH (fun i => ∫ (x : Space), b i x * u x) fun i => ∫ (x : Space), b i x * u x
      have e (i) (hi : i ∈ range 308) : ∫ x, b i x * u x = cmb 308 (fun p i => gB s i p) (fun p => ∫ x, φ s p x * u x) i := by
        simp only [(hφ s hs).1 i (mem_range.1 hi), sum_mul, mul_assoc]; sint; scg; /-> x✝ : x✝¹ ∈ range 308  ⊢ gB s i x✝¹ * ∫ (a : Space), φ s x✝¹ a * u a = … x✝¹ * (fun p i => gB s i p) x✝¹ i -/ ring
      simp +contextual only [add_right_inj, bil, e]
      --> ⊢ … = ∑ x ∈ range 308, ∑ x_1 ∈ range 308, cmb 308 (fun p i => gB s i p) (fun p => ∫ (x : Space), φ s p x * u x) x * oH x x_1 * cmb 308 (fun p i => gB s i p) (fun p => ∫ (x : Space), φ s p x * u x) x_1
      rw [← bil, bil_cmb]; scg; scg; simp only [hB, hB1]; /-> x✝² : x✝³ ∈ range 308;  x✝ : x✝¹ ∈ range 308  ⊢ (∑ i ∈ range 308, gB s i x✝³ * ∑ j ∈ range 308, oH i j * gB s j x✝¹) * ((∫ (y : Space), φ s x✝³ y * u y) * ∫ (y : Space), φ s x✝¹ y * u y) = ((∫ (y : Space), φ s x✝³ y * u y) * ∑ i ∈ range 308, gB s i x✝³ * ∑ j ∈ range 308, oH i j * gB s j x✝¹) * ∫ (y : Space), φ s x✝¹ y * u y -/ ring
  --> O : ∑ i ∈ range 2, (↑(spinCount 18 13 i) * eu + ∑ p ∈ range 308, ∑ q ∈ range 308, hB i p q * o.γ (gl i p) (gl i q)) ≤ ∑ i ∈ range 2, ∑ i with spin 13 i = i, ((∫ (x : Config 18), gradSqOf i ψ x) / 2 + ∫ (x : Fin 18 → Space), vv (x i) * ψ x ^ 2)
  rw [← sum_by_spin, sum_add_distrib, ← sum_blk hF o.γ hB fun _ _ => rfl, sum_add_distrib] at O
  --> O : ∑ x ∈ range 2, ↑(spinCount 18 13 x) * eu + ∑ r ∈ range 616, ∑ u ∈ range 616, hF r u * o.γ r u ≤ ∑ x, (∫ (x_1 : Config 18), gradSqOf x ψ x_1) / 2 + ∑ x, ∫ (x_1 : Fin 18 → Space), vv (x_1 x) * ψ x_1 ^ 2
  have P : 0 ≤ ∑ r ∈ range 616, ∑ u ∈ range 616, _ * o.γ r u := Fock.sum_inner_nonneg H.2.1 fun r => o.a r o.Ψ
  --> P : 0 ≤ ∑ r ∈ range 616, ∑ u ∈ range 616, (hF r u + h2 r u + dl r u * if spn r = 1 then de else 0) * o.γ r u
  simp +contextual only [add_mul, sum_add_distrib, dl_eq, ite_mul, one_mul, zero_mul, sum_ite_eq, if_true] at P
  --> P : 0 ≤ ∑ x ∈ range 616, ∑ x_1 ∈ range 616, hF x x_1 * o.γ x x_1 + ∑ x ∈ range 616, ∑ x_1 ∈ range 616, h2 x x_1 * o.γ x x_1 + ∑ x ∈ range 616, if spn x = 1 then de * o.γ x x else 0
  rw [← sum_filter, ← mul_sum] at P
  --> P : 0 ≤ … + de * ∑ i ∈ range 616 with spn i = 1, o.γ i i
  have N := mul_le_mul_of_nonneg_left (o.trace_le 1 (I := {r ∈ range 616 | spn r = 1}) fun r h => (mem_filter.1 h).2) H.1
  --> N : de * ∑ r ∈ range 616 with spn r = 1, o.γ r r ≤ de * ↑(spinCount 18 13 1)
  have w := Reg.weight
  --> w : Weight (molecule 18 13 nuclei).potential
  have V : ∫ x, (Eons + ∑ i, vv (x i) + ∑ i, ∑ j ∈ Iio i, wr 6 ‖x i - x j‖) * ψ x^2 ≤ ∫ x, (molecule 18 13 nuclei).potential x * ψ x^2 :=
    integral_mono (by fun_prop) (by fun_prop) fun x => mul_le_mul_of_nonneg_right (ons HR x) (sq_nonneg _)
  simp only [add_mul, sum_mul] at V; sint at V
  --> V : ((Eons * ∫ (a : Fin 18 → Space), ψ a ^ 2) + ∑ i, ∫ (a : Fin 18 → Space), vv (a i) * ψ a ^ 2) + ∑ x, ∑ i < x, ∫ (a : Fin 18 → Space), wr 6 ‖a x - a i‖ * ψ a ^ 2 ≤ …
  rw [energy_eq w hψ.trial, EL]
  --> ⊢ Eons + 18 * eu - 5 * de + k2 ≤ ∑ i, (∫ (x : Config 18), gradSqOf i ψ x) / (2 * (molecule 18 13 nuclei).mass i) + ∫ (x : Fin 18 → Space), (molecule 18 13 nuclei).potential x * ψ x ^ 2
  simp only [show ∀ i, (molecule 18 13 nuclei).mass i = 1 from fun _ => rfl, mul_one]
  --> ⊢ Eons + 18 * eu - 5 * de + k2 ≤ ∑ x, (∫ (x_1 : Config 18), gradSqOf x ψ x_1) / 2 + …
  rw [sum_range_succ _ 1, sum_range_one] at O
  --> O : ↑(spinCount 18 13 0) * eu + ↑(spinCount 18 13 1) * eu + … ≤ …
  simp only [spinCount, if_true, one_ne_zero, if_false, hn] at O N V; push_cast at O N
  --> O : 13 * eu + 5 * eu + … ≤ …;  N : de * ∑ r ∈ range 616 with spn r = 1, o.γ r r ≤ de * 5
  --> V : (Eons * 1 + …) + … ≤ …
  linarith [twobody o HB HT]
end W
end
end

-- Module Main
def Main.Facts : Prop :=
  ((-(63.3377 : ℝ)) ≤ Numerics.«EL») ∧
  True
theorem Facts.Up (h : _root_.Facts) : Up.Facts :=
  ⟨h.1, h.2.1, h.2.2.1, h.2.2.2.1, trivial⟩
theorem Facts.Yuk (h : _root_.Facts) : Yuk.Facts :=
  ⟨h.2.2.2.2.1, h.2.2.2.2.2.1, trivial⟩
theorem Facts.Rad (h : _root_.Facts) : Rad.Facts := …  -- left out, as it's much like another proof
theorem Facts.Cr (h : _root_.Facts) : Cr.Facts :=
  ⟨h.2.2.2.2.2.2.2.2.2.2.2.2.1, h.2.2.2.2.2.2.2.2.2.2.2.2.2.1, h.2.2.2.2.2.2.2.2.2.2.2.2.2.2.1, h.2.2.2.2.2.2.2.2.2.2.2.2.2.2.2.1, h.2.2.2.2.2.2.2.2.2.2.2.2.2.2.2.2.1, trivial⟩
theorem Facts.One (h : _root_.Facts) : One.Facts :=
  ⟨h.2.2.2.2.2.2.2.2.2.2.2.2.2.2.2.2.2.1, h.2.2.2.2.2.2.2.2.2.2.2.2.2.2.2.2.2.2.1, trivial⟩
theorem Facts.Baz (h : _root_.Facts) : Baz.Facts := …  -- left out, as it's much like another proof
theorem Facts.Two (h : _root_.Facts) : Two.Facts := …  -- left out, as it's much like another proof
theorem Facts.Low (h : _root_.Facts) : Low.Facts :=
  ⟨h.2.2.2.2.2.2.2.2.2.2.2.2.2.2.2.2.2.2.2.2.2.2.2.2.2.2.2.2.2.2.1, h.2.2.2.2.2.2.2.2.2.2.2.2.2.2.2.2.2.2.2.2.2.2.2.2.2.2.2.2.2.2.2.1, trivial⟩
theorem Facts.Main (h : _root_.Facts) : Main.Facts :=
  ⟨h.2.2.2.2.2.2.2.2.2.2.2.2.2.2.2.2.2.2.2.2.2.2.2.2.2.2.2.2.2.2.2.2.1, trivial⟩
section
theorem main : Facts → Claim (-63.3377) ∧ ¬Claim (-61.5892) := fun h =>
  ⟨h.Main.1.trans (W.lower h.Yuk h.Rad h.Cr h.One h.Baz h.Two h.Low), not_le.2 (W.upper h.Up)⟩
end
```
